# The free energy of CrCl: bounds proved in Lean

## Problem

I want rigorous lower and upper bounds on the Helmholtz free energy of CrCl with its nuclei 4.228 bohr apart in a cavity, −T log Tr exp(−H/T), in hartree. The temperature T is 0.1 hartree, and the trace runs over all states of exactly 41 electrons, with all their spin states. A hard wall, on which the wave function vanishes, keeps the electrons inside a box about the origin, where |x|, |y| and |z| are below 2.9, 4.1 and 4.8 bohr. Otherwise the Hamiltonian is the nonrelativistic Coulomb one, with fixed point nuclei, and the energy includes their repulsion. The Lean file below gives their positions in bohr.

## Result

The exact value is between -1593.568 and -1499.84. The bounds differ by 5.9% of the size of the lower one.

## The claim in Lean 4

```lean
import Mathlib

open MeasureTheory

abbrev Space := EuclideanSpace ℝ (Fin 3)

/-- `N` quantum particles: their masses, their potential energy, and a condition on their wave function. -/
structure Particles (N : ℕ) where
  mass : Fin N → ℝ
  potential : (Fin N → Space) → ℝ
  Allowed : ((Fin N → Space) → ℝ) → Prop

def Particles.IsState {N : ℕ} (S : Particles N) (ψ : (Fin N → Space) → ℝ) : Prop :=
  ContDiff ℝ (⊤ : ℕ∞) ψ ∧ HasCompactSupport ψ ∧ S.Allowed ψ ∧ ∫ x, ψ x ^ 2 = 1

noncomputable def kinetic {N : ℕ} (mass : Fin N → ℝ) (ψ : (Fin N → Space) → ℝ)
    (x : Fin N → Space) : ℝ :=
  ∑ i, ∑ k, fderiv ℝ ψ x (Pi.single i (EuclideanSpace.single k 1)) ^ 2 / (2 * mass i)

noncomputable def Particles.energy {N : ℕ} (S : Particles N) (ψ : (Fin N → Space) → ℝ) : ℝ :=
  ∫ x, (kinetic S.mass ψ x + S.potential x * ψ x ^ 2)

noncomputable def Particles.groundEnergy {N : ℕ} (S : Particles N) : ℝ :=
  sInf (S.energy '' {ψ | S.IsState ψ})

/-- The Pauli principle for electrons, of which the first `up` have spin up and the rest spin down. -/
def Pauli {N : ℕ} (up : ℕ) (ψ : (Fin N → Space) → ℝ) : Prop :=
  ∀ i j : Fin N, i ≠ j → (i.val < up ↔ j.val < up) → ∀ x, ψ (x ∘ Equiv.swap i j) = -ψ x

/-- The Coulomb energy of electrons at `x`, among nuclei given as (charge, position). -/
noncomputable def coulomb {N : ℕ} (nuclei : List (ℝ × Space)) (x : Fin N → Space) : ℝ :=
  ∑ i, ((∑ j ∈ Finset.Iio i, 1 / ‖x i - x j‖) - (nuclei.map fun n => n.1 / ‖x i - n.2‖).sum)

/-- The Coulomb repulsion of the nuclei, with each pair counted once. -/
noncomputable def nuclearRepulsion : List (ℝ × Space) → ℝ
  | [] => 0
  | n :: rest => (rest.map fun m => n.1 * m.1 / ‖n.2 - m.2‖).sum + nuclearRepulsion rest

/-- `N` electrons, `up` of them with spin up, among fixed nuclei. -/
noncomputable def molecule (N up : ℕ) (nuclei : List (ℝ × Space)) : Particles N where
  mass _ := 1
  potential x := coulomb nuclei x + nuclearRepulsion nuclei
  Allowed := Pauli up

/-- The same particles, with a further condition on their wave function. -/
def Particles.restrict {N : ℕ} (S : Particles N) (P : ((Fin N → Space) → ℝ) → Prop) : Particles N :=
  { S with Allowed := fun ψ => S.Allowed ψ ∧ P ψ }

/-- The same particles, with `V` added to their potential energy. -/
def Particles.perturb {N : ℕ} (S : Particles N) (V : (Fin N → Space) → ℝ) : Particles N :=
  { S with potential := fun x => S.potential x + V x }

/-- The energy levels, by the min-max principle. They are counted from 0, with multiplicity. -/
noncomputable def Particles.level {N : ℕ} (S : Particles N) (k : ℕ) : ℝ :=
  sInf {E | ∃ ψ : Fin (k + 1) → (Fin N → Space) → ℝ, ∀ c : Fin (k + 1) → ℝ, ∑ a, c a ^ 2 = 1 →
    S.IsState (∑ a, c a • ψ a) ∧ S.energy (∑ a, c a • ψ a) ≤ E}

noncomputable def mean {N : ℕ} (f ψ : (Fin N → Space) → ℝ) : ℝ :=
  ∫ x, f x * ψ x ^ 2

/-- The value of `A` in the ground state, or its least value if there are several: the lower limit of
`A ψ` as the energy of `ψ` tends to the lowest. -/
noncomputable def Particles.groundValue {N : ℕ} (S : Particles N) (A : ((Fin N → Space) → ℝ) → ℝ) : ℝ :=
  sSup {a | ∃ ε > 0, ∀ ψ, S.IsState ψ → S.energy ψ ≤ S.groundEnergy + ε → a ≤ A ψ}

/-- The same particles, kept inside `region` by a hard wall. -/
def Particles.confine {N : ℕ} (S : Particles N) (region : Set Space) : Particles N :=
  S.restrict fun ψ => ∀ x, ψ x ≠ 0 → ∀ i, x i ∈ region

/-- The trace of exp(-H / T), as a supremum over finite orthonormal families of states. -/
noncomputable def Particles.partitionFunction {N : ℕ} (S : Particles N) (T : ℝ) : ℝ :=
  sSup {Z | ∃ (n : ℕ) (ψ : Fin n → (Fin N → Space) → ℝ), (∀ a, S.IsState (ψ a)) ∧
    (∀ a b, a ≠ b → ∫ x, ψ a x * ψ b x = 0) ∧ Z = ∑ a, Real.exp (-S.energy (ψ a) / T)}

noncomputable def nuclei : List (ℝ × Space) :=
  [(24, !₂[0, 0, -1.753]), (17, !₂[0, 0, 2.475])]

def region : Set Space :=
  {r | |r 0| < 2.9 ∧ |r 1| < 4.1 ∧ |r 2| < 4.8}

noncomputable def quantity : ℝ :=
  -0.1 * Real.log (∑ up ∈ Finset.range 42,
    ((molecule 41 up nuclei).confine region).partitionFunction 0.1)

def Claim (bound : ℝ) : Prop :=
  bound ≤ quantity
```

## Numerical facts

These assertions were checked in ball arithmetic. The proof assumes them, as the proposition `Facts` about exact real numbers, with their definitions in the namespace `Numerics`. A body of `...` stands for an array in the certificate.

```python
def al(p:Nat)->Real: ...
def ce(p:Nat,d:Nat)->Real: ...
def C0(k:Nat,p:Nat)->Real: ...
def tt(k:Nat)->Real: ...
def ww(k:Nat)->Real: ...
def me(k:Nat,j:Nat)->Real: ...
def mc(a:Nat,k:Nat,j:Nat)->Real: ...
def aa(a:Nat,k:Nat)->Real: ...
def sc(k:Nat)->Real: ...
def A0(a:Nat)->Real: ...
def A1(a:Nat)->Real: ...
def A2(a:Nat)->Real: ...
def mu0()->Real: ...
def nu0()->Real: ...
def PP(c:Nat,j:Nat,p:Nat,q:Nat,n:Nat)->Real: ...
def UU(c:Nat,j:Nat,p:Nat,n:Nat)->Real: ...
def lam(c:Nat,k:Nat)->Real: ...
def Z(a:Nat)->Real:
    return real(24) if a==0 else real(17)
def R(a:Nat)->Real:
    return 2.2 if a==0 else 2.028
def nc(a:Nat,d:Nat)->Real:
    return (-1.753 if a==0 else 2.475) if d==2 else 0
def vol(a:Real)->Real:
    return sqrt(pi/a)**3
def nn(k:Nat)->Nat:
    return 1 if k<30 else 33
def bc(i:Nat)->Real:
    return 0 if i<6 else (-1)**i*choose(32,i)*choose(i-1,5)
def th(k:Nat,i:Nat)->Real:
    return 1 if k<30 else sc(k)*bc(i)
@table(2,37,33,13)
def co(a:Nat,k:Nat,i:Nat,j:Nat)->Real:
    return ww(k)*th(k,i)*(mc(a,k,j)*vol(i*aa(a,k)+me(k,j)+tt(k)) if j<12 else -vol(i*aa(a,k)+(tt(k)+tt(k)))/2)
def red(a:Real,b:Real)->Real:
    return a*b/(a+b)
@table(2,37,33,13)
def ex(a:Nat,k:Nat,i:Nat,j:Nat)->Real:
    return red(i*aa(a,k)+me(k,j),tt(k)) if j<12 else red(i*aa(a,k),tt(k)+tt(k))
def mom(a:Nat,s:Real,n:Nat)->Real:
    return sum(co(a,k,i,j)*exp(-ex(a,k,i,j)*s)*(-ex(a,k,i,j))**n for k in range(37) for i in range(nn(k)) for j in range(13))/factorial(n)
def low(a:Nat,x:Real,y:Real)->Real:
    d=y**2-x**2
    return mom(a,x**2,0)-sum(abs(mom(a,x**2,n+1))*d**(n+1) for n in range(7))-sum(abs(co(a,k,i,j)*exp(-ex(a,k,i,j)*x**2))*((abs(ex(a,k,i,j))*d)**8*exp(abs(ex(a,k,i,j))*d)) for k in range(37) for i in range(nn(k)) for j in range(13))
def AA(a:Nat,r:Real)->Real:
    return -A0(a)-A1(a)*exp(-(A2(a)*r**2))
def rr(a:Nat,j:Nat)->Real:
    return R(a)*((real(j)+6000)/206000)**3
def ro(a:Nat,j:Nat)->Real:
    return R(a)+7*(real(j)/1500)**2
def rk(j:Nat)->Real:
    return 15*(real(j)/400000)**3
@table(2,8000)
def lw(a:Nat,j:Nat)->Real:
    return low(a,rr(a,25*j),rr(a,25*j+25))
@table(8,4,200000)
def raw(c:Nat,k:Nat,j:Nat)->Real:
    return sum(UU(c,j//100,k,n)*((j%100)/100)**n for n in range(4))
@table(8,200001,5,5)
def P(c:Nat,j:Nat,p:Nat,q:Nat)->Real:
    return sum(PP(c,j//100,p,q,n)*((j%100)/100)**n for n in range(4))
@table(158,158,3)
def pc(p:Nat,q:Nat,d:Nat)->Real:
    return (al(p)*ce(p,d)+al(q)*ce(q,d))/(al(p)+al(q))
@table(158,158)
def SS(p:Nat,q:Nat)->Real:
    return exp(-red(al(p),al(q))*sum((ce(p,d)-ce(q,d))**2 for d in range(3)))*vol(al(p)+al(q))
def dm(c:Nat)->Nat:
    return 4 if c<8 else 21
@table(9,21,21)
def GG(c:Nat,k:Nat,l:Nat)->Real:
    return (sum((rr(c//4,j+1)-rr(c//4,j))*raw(c,k,j)*raw(c,l,j) for j in range(200000)) if k<4 and l<4 else 0) if c<8 else sum(C0(k,p)*C0(l,q)*SS(p,q) for p in range(158) for q in range(158))
@table(21,9,21)
def TT(k:Nat,c:Nat,p:Nat)->Real:
    return (real(1) if p==k else real(0))-(sum(sum(TT(j,c,q)*GG(c,k,q) for q in range(dm(c)))/sum(TT(j,c,q)*TT(j,c,r)*GG(c,q,r) for q in range(dm(c)) for r in range(dm(c)))*TT(j,c,p) for j in range(k)))
@table(9,21)
def NN(c:Nat,k:Nat)->Real:
    return sum(TT(k,c,q)*TT(k,c,r)*GG(c,q,r) for q in range(dm(c)) for r in range(dm(c)))
def XX(c:Nat,k:Nat,p:Nat)->Real:
    return TT(k,c,p)/sqrt(NN(c,k))
@table(8,200000,4)
def uu(c:Nat,j:Nat,k:Nat)->Real:
    return sum(XX(c,k,p)*raw(c,p,j) for p in range(4))
def VV(c:Nat,j:Nat)->Real:
    return lw(c//4,j//25)+AA(1-c//4,4.228-rr(c//4,j+1))-mu0()-Z(c//4)/rr(c//4,j)+0.4995*(real(c%4)*(real(c%4)+1))/rr(c//4,j+1)**2
def MM(c:Nat,j:Nat,e:Nat,p:Nat,q:Nat)->Real:
    return (0.4995 if q==5 else 0) if p==5 else (P(c,e,p,0)+P(c,e,0,p) if q==5 else (VV(c,j) if p==0 and q==0 else 0)-(P(c,j+1,p,q)-P(c,j,p,q))/(rr(c//4,j+1)-rr(c//4,j))-(sum((P(c,e,p,k+1)+P(c,e,k+1,p))*uu(c,j,k) for k in range(4)) if q==0 else 0))
def DD(a:Nat,k:Nat)->Real:
    return sum(th(k,i)*sum(mc(a,k,j)*mc(a,k,l)*vol(i*aa(a,k)+me(k,j)+me(k,l)) for j in range(12) for l in range(12)) for i in range(nn(k)))/2
def DX(k:Nat)->Real:
    return sum(mc(0,k,j)*mc(1,k,l)*(exp(-red(me(k,j),me(k,l))*4.228**2)*vol(me(k,j)+me(k,l))) for j in range(12) for l in range(12)) if k<30 else 0
DT=sum(ww(k)*(DD(0,k)+DD(1,k)+DX(k)-41*(vol(tt(k)+tt(k))/2 if k<30 else 0)) for k in range(37))
@table(21,158)
def CC(k:Nat,p:Nat)->Real:
    return sum(XX(8,k,l)*C0(l,p) for l in range(21))
@table(2,158,158)
def Dn(s:Nat,p:Nat,q:Nat)->Real:
    return sum(CC(k,p)*CC(k,q) for k in range(21-s))
def cb(a:Real,s:Real)->Real:
    return 2*sqrt(a)/sqrt(pi)*boys(0,a*s)
def LL(d:Nat)->Real:
    return 2.85 if d==0 else (4.05 if d==1 else 4.75)
@table(158,158)
def Vn(p:Nat,q:Nat)->Real:
    return sum(Z(a)*(SS(p,q)*cb(al(p)+al(q),sum((pc(p,q,d)-nc(a,d))**2 for d in range(3)))) for a in range(2))
@table(158,158)
def On(p:Nat,q:Nat)->Real:
    return sum(SS(p,q)*(1-(erf(sqrt(al(p)+al(q))*(LL(d)-pc(p,q,d)))-erf(sqrt(al(p)+al(q))*(-LL(d)-pc(p,q,d))))/2) for d in range(3))
def Kn(d:Nat,p:Nat,q:Nat)->Real:
    return 4*al(p)*al(q)*SS(p,q)*(1/(2*(al(p)+al(q)))+(pc(p,q,d)-ce(p,d))*(pc(p,q,d)-ce(q,d)))
def En(p:Nat,q:Nat,r:Nat,s:Nat)->Real:
    return SS(p,q)*SS(r,s)*cb(red(al(p)+al(q),al(r)+al(s)),sum((pc(p,q,d)-pc(r,s,d))**2 for d in range(3)))/2+On(p,q)*Vn(r,s)
def Ga(p:Nat,q:Nat,r:Nat,s:Nat)->Real:
    return (Dn(0,p,q)+Dn(1,p,q))*(Dn(0,r,s)+Dn(1,r,s))-Dn(0,p,s)*Dn(0,r,q)-Dn(1,p,s)*Dn(1,r,q)
def hf(p:Nat,q:Nat)->Real:
    return 0.5 if q==p else 1
EU=408/4.228+sum((Dn(0,p,q)+Dn(1,p,q))*(sum(Kn(d,p,q) for d in range(3))/2-Vn(p,q)+821*On(p,q)) for p in range(158) for q in range(158))+sum(hf(p,q)*sum(hf(r,s)*En(p,q,r,s)*(Ga(p,q,r,s)+Ga(q,p,r,s)+(Ga(p,q,s,r)+Ga(q,p,s,r))) for r in range(158) for s in range(r+1)) for p in range(158) for q in range(p+1))
assert all(0<tt(k) and 0<=ww(k) and 0<=sc(k) and all(0<me(k,j) for j in range(12)) and all(0<aa(a,k) for a in range(2)) for k in range(37))
assert all(k<30 or sc(k)*(1+906192*exp(-aa(a,k)*R(a)**2)**6)<=1 for k in range(37) for a in range(2))
assert all(rk(j+1)*sum(ww(k)*(exp(-red(tt(k),tt(k))*rk(j)**2)*vol(tt(k)+tt(k))) for k in range(37))<=1 for j in range(400000))
assert all(0<=A1(a) and 0<=A2(a) and 0<=low(a,0,rr(a,0))+AA(1-a,4.228-rr(a,0))-mu0() and all(AA(a,ro(a,j+1))<=low(a,ro(a,j),ro(a,j+1))-Z(a)/ro(a,j) for j in range(1500)) for a in range(2))
assert mu0()<=AA(0,R(0))+AA(1,R(1))
assert all(0<NN(c,k) for c in range(9) for k in range(dm(c)))
assert all(psd(6,lambda p,q:MM(c,j,j+e,p,q)) for c in range(8) for j in range(200000) for e in range(2))
assert all(0.4995/R(c//4)<=P(c,200000,0,0) and psd(5,lambda p,q:((0.4995/rr(c//4,0)-Z(c//4) if p==0 else lam(c,p-1)) if p==q else 0)-P(c,0,p,q)) and all(0<=lam(c,k) and (c%4<3 or lam(c,k)==0) for k in range(4)) for c in range(8))
assert all(0<al(p) for p in range(158))
FL=408/4.228-DT+41*(mu0()+nu0())-0.1*log(84)-0.2*(sum((2*real(l)+1)*log(1+exp(10*(nu0()+lam(4*a+l,k)))) for a in range(2) for l in range(3) for k in range(4))+1215000*exp(10*nu0()))
assert -1593.568<=show(FL)
assert show(EU)< -1499.84
assert all(0<=VV(4*a+3,j) for a in range(2) for j in range(200000))
```

The certificate's arrays, by value or by size: al: 158; ce: 158 × 3; C0: 21 × 158; tt: 37; ww: 37; me: 37 × 12; mc: 2 × 37 × 12; aa: 2 × 37; sc: 37; A0 = [0.6515998375326467, 0.6620784659912085]; A1 = [56.38237148217098, 13.299130669346633]; A2 = [1.9915420520484635, 1.9920696801191367]; mu0 = -1.3210292115796207; nu0 = -1.2192013244500837; PP: 8 × 2001 × 5 × 5 × 4; UU: 8 × 2001 × 4 × 4; lam: 8 × 4.

The calls to `show` printed:

```text
[-1593.567844849277011142382 +/- 4.64e-22]
[-1499.840167827927721329084 +/- 9.49e-22]
```

## Proof

Comments that start with `-->` or `/->` are Lean's own output: what is new in the first goal and its hypotheses before the next tactic, apart from very long entries. In them, … is a subterm that hasn't changed since that goal or hypothesis was last shown.

```lean
set_option maxHeartbeats 600000
set_option maxRecDepth 10000
noncomputable section
open MeasureTheory Finset Real
open scoped RealInnerProductSpace
section
open Classical
variable {X Y ι κ : Type} [MeasureSpace X] [MeasureSpace Y] [Fintype ι] [Fintype κ]
abbrev Sq (f : X → ℝ) := MemLp f 2 volume
def ip (f g : X → ℝ) := ∫ x, f x*g x
lemma ipc (f g : X → ℝ) : ip f g=ip g f := by simp [ip,mul_comm]
lemma imul {f g : X → ℝ} (h:Sq f) (k:Sq g) : Integrable (fun x=>f x*g x) := h.integrable_mul k
def tl (f : X → ℝ) : Lp ℝ 2 (volume:Measure X) := if h:Sq f then h.toLp f else 0
lemma ipl (f g : Lp ℝ 2 (volume:Measure X)) : ip f g=⟪f,g⟫ := by simp [ip,L2.inner_def,mul_comm]
lemma tle {f:X → ℝ} (h:Sq f) (g:X → ℝ) : ip g (tl f)=ip g f := by
  apply integral_congr_ae
  --> ⊢ (fun a => g a * ↑↑(tl f) a) =ᵐ[volume] fun a => g a * f a
  filter_upwards [h.coeFn_toLp] with x hx
  --> x : X;  hx : ↑↑(MemLp.toLp f h) x = f x  ⊢ g x * ↑↑(tl f) x = g x * f x
  rw [tl,dif_pos h,hx]
lemma tli {f g:X → ℝ} (h:Sq f) (k:Sq g) : ⟪tl f,tl g⟫=ip f g := by rw [←ipl,tle k,ipc,tle h,ipc]
structure ON (b:ι → X → ℝ) : Prop where
  s : ∀ i,Sq (b i)
  o : ∀ i j,ip (b i) (b j)=if i=j then 1 else 0
lemma ON.l {b:ι → X → ℝ} (h:ON b) : Orthonormal ℝ fun i=>tl (b i) :=
  orthonormal_iff_ite.2 fun i j=>by rw [tli (h.s i) (h.s j),h.o]
lemma onl {b:ι → Lp ℝ 2 (volume:Measure X)} (h:Orthonormal ℝ b) : ON fun i=>⇑(b i) :=
  ⟨fun i=>Lp.memLp _,fun i j=>by rw [ipl,orthonormal_iff_ite.1 h]⟩
section
variable {H:Type} [NormedAddCommGroup H] [InnerProductSpace ℝ H]
lemma bes {b:ι → H} (h:Orthonormal ℝ b) (f:H) : ∑ i,⟪b i,f⟫^2≤⟪f,f⟫ := by
  simpa using h.sum_inner_products_le (s:=univ) f
lemma proj {b:ι → H} (h:Orthonormal ℝ b) (f:H) : ∃ p:H,⟪p,p⟫=∑ i,⟪b i,f⟫^2 ∧ ∀ v∈Submodule.span ℝ (Set.range b),⟪v,p⟫=⟪v,f⟫ := by
  refine ⟨∑ i,⟪b i,f⟫•b i,by rw [h.inner_sum];simp [sq],fun v hv=>?_⟩
  --> v : H;  hv : v ∈ Submodule.span ℝ (Set.range b)  ⊢ ⟪v, ∑ i, ⟪b i, f⟫ • b i⟫ = ⟪v, f⟫
  obtain ⟨c,rfl⟩ := (Submodule.mem_span_range_iff_exists_fun ℝ).1 hv
  --> c : ι → ℝ;  hv : ∑ i, c i • b i ∈ Submodule.span ℝ (Set.range b)
  --> ⊢ ⟪∑ i, c i • b i, ∑ i, ⟪b i, f⟫ • b i⟫ = ⟪∑ i, c i • b i, f⟫
  simp only [sum_inner,real_inner_smul_left,h.inner_right_fintype]
lemma basis0 (v:κ → H) : ∃ n≤Fintype.card κ,∃ c:Fin n → H,Orthonormal ℝ c ∧ Submodule.span ℝ (Set.range c)=Submodule.span ℝ (Set.range v) := by
  let S:=Submodule.span ℝ (Set.range v)
  have : FiniteDimensional ℝ S := FiniteDimensional.span_of_finite ℝ (Set.finite_range v)
  let b:=stdOrthonormalBasis ℝ S
  refine ⟨Module.finrank ℝ S,finrank_range_le_card v,S.subtype ∘ b,b.orthonormal.comp_linearIsometry S.subtypeₗᵢ,?_⟩
  --> ⊢ Submodule.span ℝ (Set.range (⇑S.subtype ∘ ⇑b)) = Submodule.span ℝ (Set.range v)
  rw [Set.range_comp,Submodule.span_image,←b.coe_toBasis,b.toBasis.span_eq,Submodule.map_subtype_top]
lemma extn {b:ι → H} {v:κ → H} (h:Orthonormal ℝ b) (hv:Orthonormal ℝ v) : ∃ n≤Fintype.card κ,∃ c:Fin n → H,Orthonormal ℝ (Sum.elim b c) ∧ ∀ f,∑ k,⟪v k,f⟫^2≤∑ k,⟪Sum.elim b c k,f⟫^2 := by
  let w k:=v k-∑ i,⟪b i,v k⟫•b i
  obtain ⟨n,hn,c,hc,e⟩:=basis0 w
  --> n : ℕ;  hn : n ≤ Fintype.card κ;  c : Fin n → H;  hc : Orthonormal ℝ c
  --> e : Submodule.span ℝ (Set.range c) = Submodule.span ℝ (Set.range w)
  have o (i j) : ⟪b i,c j⟫=0 := by
    have : c j∈Submodule.span ℝ (Set.range w) := e ▸ Submodule.subset_span ⟨j,rfl⟩
    obtain ⟨d,hd⟩ := (Submodule.mem_span_range_iff_exists_fun ℝ).1 this
    --> d : κ → ℝ;  hd : ∑ i, d i • w i = c j
    rw [←hd,inner_sum];/-> ⊢ ∑ i_1, ⟪b i, d i_1 • w i_1⟫ = 0 -/ simp [w,real_inner_smul_right,inner_sub_right,h.inner_right_fintype]
  have O:Orthonormal ℝ (Sum.elim b c) := by
    rw [orthonormal_iff_ite] at *
    --> h : ∀ (i j : ι), ⟪b i, b j⟫ = if i = j then 1 else 0
    --> hv : ∀ (i j : κ), ⟪v i, v j⟫ = if i = j then 1 else 0
    --> hc : ∀ (i j : Fin n), ⟪c i, c j⟫ = if i = j then 1 else 0
    --> ⊢ ∀ (i j : ι ⊕ Fin n), ⟪Sum.elim b c i, Sum.elim b c j⟫ = if i = j then 1 else 0
    rintro (i|i) (j|j) <;> simp [h,hc,o]
    --> i : Fin n;  j : ι  ⊢ ⟪c i, b j⟫ = 0
    rw [real_inner_comm,o]
  refine ⟨n,hn,c,O,fun f=>?_⟩
  --> f : H
  obtain ⟨p,h1,h2⟩:=proj O f
  --> p : H;  h1 : ⟪p, p⟫ = ∑ i, ⟪Sum.elim b c i, f⟫ ^ 2
  --> h2 : ∀ v ∈ Submodule.span ℝ (Set.range (Sum.elim b c)), ⟪v, p⟫ = ⟪v, f⟫
  rw [←h1]
  --> ⊢ ∑ k, ⟪v k, f⟫ ^ 2 ≤ ⟪p, p⟫
  refine le_trans (sum_le_sum fun k _=>?_) (bes hv p)
  --> k : κ;  x✝ : k ∈ univ  ⊢ ⟪v k, f⟫ ^ 2 ≤ ⟪v k, p⟫ ^ 2
  rw [h2]
  --> ⊢ v k ∈ Submodule.span ℝ (Set.range (Sum.elim b c))
  rw [Set.Sum.elim_range,Submodule.span_union,e,Submodule.mem_sup]
  --> ⊢ ∃ y ∈ Submodule.span ℝ (Set.range b), ∃ z ∈ Submodule.span ℝ (Set.range w), y + z = v k
  exact ⟨∑ i,⟪b i,v k⟫•b i,(Submodule.mem_span_range_iff_exists_fun ℝ).2 ⟨_,rfl⟩,w k,Submodule.subset_span ⟨k,rfl⟩,by simp [w]⟩
end
def Df (b:ι → X → ℝ) (f:X → ℝ) := ip f f-∑ i,ip (b i) f^2
def Ee (L:ℝ) (e:ι → ℝ) (b:ι → X → ℝ) (f:X → ℝ) := L*Df b f+∑ i,e i*ip (b i) f^2
lemma ON.bs {b:ι → X → ℝ} (h:ON b) {f} (k:Sq f) : ∑ i,ip (b i) f^2≤ ip f f := by
  simpa only [tli (h.s _) k,tli k k] using bes h.l (tl f)
lemma ON.more {b:ι → X → ℝ} {v:κ → X → ℝ} (h:ON b) (k:ON v) : ∃ n≤Fintype.card κ,∃ c:ι ⊕ Fin n → X → ℝ,ON c ∧ (∀ i f,ip (c (.inl i)) f=ip (b i) f) ∧ ∀ f,Sq f → Df c f≤Df v f := by
  obtain ⟨n,hn,c,o,e⟩:=extn h.l k.l
  --> n : ℕ;  hn : n ≤ Fintype.card κ;  c : Fin n → ↥(Lp ℝ 2 volume)
  --> o : Orthonormal ℝ (Sum.elim (fun i => tl (b i)) c)
  --> e : ∀ (f : ↥(Lp ℝ 2 volume)), ∑ k, ⟪tl (v k), f⟫ ^ 2 ≤ ∑ k, ⟪Sum.elim (fun i => tl (b i)) c k, f⟫ ^ 2
  refine ⟨n,hn,_,onl o,fun i f=>by rw [Sum.elim_inl,ipc,tle (h.s i),ipc],fun f hf=>sub_le_sub_left ?_ _⟩
  --> f : X → ℝ;  hf : Sq f
  --> ⊢ ∑ i, ip (v i) f ^ 2 ≤ ∑ i, ip ((fun i => ↑↑(Sum.elim (fun i => tl (b i)) c i)) i) f ^ 2
  have:=e (tl f)
  --> this : ∑ k, ⟪tl (v k), tl f⟫ ^ 2 ≤ ∑ k, ⟪Sum.elim (fun i => tl (b i)) c k, tl f⟫ ^ 2
  simp only [tli (k.s _) hf] at this
  --> this : ∑ x, ip (v x) f ^ 2 ≤ ∑ k, ⟪Sum.elim (fun i => tl (b i)) c k, tl f⟫ ^ 2
  simpa only [←ipl,tle hf] using this
variable [SigmaFinite (volume:Measure X)] [SigmaFinite (volume:Measure Y)]
def tp (f:X → ℝ) (g:Y → ℝ) (z:X×Y) := f z.1*g z.2
lemma tps {f:X → ℝ} {g:Y → ℝ} (h:Sq f) (k:Sq g) : Sq (tp f g) := by
  refine (memLp_two_iff_integrable_sq (h.1.comp_fst.mul k.1.comp_snd)).2 ?_
  --> ⊢ Integrable (fun x => ((fun z => f z.1) * fun z => g z.2) x ^ 2) (volume.prod volume)
  simpa [mul_pow] using h.integrable_sq.mul_prod k.integrable_sq
lemma tpi (f u:X → ℝ) (g v:Y → ℝ) : ip (tp f g) (tp u v)=ip f u*ip g v := by
  unfold ip tp;rw [←integral_prod_mul];congr 1;ext;/-> x✝ : X × Y  ⊢ f x✝.1 * g x✝.2 * (u x✝.1 * v x✝.2) = f x✝.1 * u x✝.1 * (g x✝.2 * v x✝.2) -/ ring
lemma part {F:X×Y → ℝ} (h:Sq F) {b:κ → Y → ℝ} (o:ON b) {L e} {G:X×Y → ℝ} (i:Integrable G) (H:∀ᵐ x,Ee L e b (fun y=>F (x,y))≤∫ y,G (x,y)) : ∃ q:κ → X → ℝ,(∀ k,Sq (q k)) ∧ (∀ k u,Sq u → ip (tp u (b k)) F=ip u (q k)) ∧ L*(ip F F-∑ k,ip (q k) (q k))+∑ k,e k*ip (q k) (q k)≤∫ z,G z := by
  let q k x:=ip (b k) fun y=>F (x,y)
  have I:Integrable fun x=>∫ y,F (x,y)*F (x,y) := (imul h h).integral_prod_left
  have s k:Sq (q k) := by
    have m:AEStronglyMeasurable (q k) volume := ((o.s k).1.comp_snd.mul h.1).integral_prod_right'
    refine (memLp_two_iff_integrable_sq m).2 (I.mono' (m.pow 2) ?_)
    --> ⊢ ∀ᵐ (a : X), ‖q k a ^ 2‖ ≤ ∫ (y : Y), F (a, y) * F (a, y)
    filter_upwards [h.integrable_sq.prod_right_ae,h.1.prodMk_left] with x a c
    --> x : X;  a : Integrable (fun y => F (x, y) ^ 2) volume
    --> c : AEStronglyMeasurable (fun y => F (x, y)) volume  ⊢ ‖q k x ^ 2‖ ≤ ∫ (y : Y), F (x, y) * F (x, y)
    rw [norm_of_nonneg (sq_nonneg _)]
    --> ⊢ q k x ^ 2 ≤ ∫ (y : Y), F (x, y) * F (x, y)
    exact (single_le_sum (f:=fun k=>q k x^2) (fun _ _=>sq_nonneg _) (mem_univ k)).trans (o.bs ((memLp_two_iff_integrable_sq c).2 a))
  refine ⟨q,s,fun k u hu=>?_,?_⟩
  --> k : κ;  u : X → ℝ;  hu : Sq u  ⊢ ip (tp u (b k)) F = ip u (q k)
  · refine (integral_prod _ (imul (tps hu (o.s k)) h)).trans ?_
    --> ⊢ ∫ (x : X) (y : Y), tp u (b k) (x, y) * F (x, y) = ip u (q k)
    simp only [tp,q,ip,mul_assoc,integral_const_mul]
  --> ⊢ L * (ip F F - ∑ k, ip (q k) (q k)) + ∑ k, e k * ip (q k) (q k) ≤ ∫ (z : X × Y), G z
  have j k:=imul (s k) (s k)
  --> j : ∀ (k : κ), Integrable (fun x => q k x * q k x) volume
  have a:=integrable_finset_sum univ fun k _=>j k
  --> a : Integrable (fun a => ∑ i, q i a * q i a) volume
  have c:=integrable_finset_sum univ fun k _=>(j k).const_mul (e k)
  --> c : Integrable (fun a => ∑ i, e i * (q i a * q i a)) volume
  have d:=(I.sub' a).const_mul L
  --> d : Integrable (fun x => L * ((∫ (y : Y), F (x, y) * F (x, y)) - ∑ i, q i x * q i x)) volume
  have:=integral_mono_ae (d.fun_add c) i.integral_prod_left (H.mono fun x hx=>by simpa only [Ee,Df,sq,q,ip] using hx)
  --> this : ∫ (x : X), L * ((∫ (y : Y), F (x, y) * F (x, y)) - ∑ i, q i x * q i x) + ∑ i, e i * (q i x * q i x) ≤ ∫ (x : X) (y : Y), G (x, y)
  rw [integral_add d c,integral_const_mul,integral_sub I a,integral_finset_sum _ fun k _=>j k,integral_finset_sum _ fun k _=>(j k).const_mul _,←integral_prod _ i,←integral_prod _ (imul h h)] at this
  --> this : L * (∫ (z : X × Y), F z * F z ∂volume.prod volume - ∑ i, ∫ (a : X), q i a * q i a) + ∑ i, ∫ (a : X), e i * (q i a * q i a) ≤ ∫ (z : X × Y), G z ∂volume.prod volume
  simp only [integral_const_mul] at this
  --> this : … + ∑ x, e x * ∫ (a : X), q x a * q x a ≤ …
  exact this
lemma binary {F:X×Y → ℝ} (h:Sq F) {a:ι → X → ℝ} {b:κ → Y → ℝ} (oa:ON a) (ob:ON b) {L d e} (l:0≤L) (hd:∀ i,0≤d i) (he:∀ i,0≤e i) {G H:X×Y → ℝ} (i:Integrable G) (j:Integrable H) (hG:∀ᵐ y,Ee L d a (fun x=>F (x,y))≤∫ x,G (x,y)) (hH:∀ᵐ x,Ee L e b (fun y=>F (x,y))≤∫ y,H (x,y)) : Ee L (fun k:ι×κ=>d k.1+e k.2) (fun k=>tp (a k.1) (b k.2)) F≤(∫ z,G z)+∫ z,H z := by
  obtain ⟨q,qs,qi,qe⟩:=part h ob j hH
  --> q : κ → X → ℝ;  qs : ∀ (k : κ), Sq (q k)
  --> qi : ∀ (k : κ) (u : X → ℝ), Sq u → ip (tp u (b k)) F = ip u (q k)
  --> qe : L * (ip F F - ∑ k, ip (q k) (q k)) + ∑ k, e k * ip (q k) (q k) ≤ ∫ (z : X × Y), H z
  obtain ⟨p,ps,p0,pe⟩:=part (F:=F∘Prod.swap) (h.comp_measurePreserving Measure.measurePreserving_swap) oa i.swap hG
  --> p : ι → Y → ℝ;  ps : ∀ (k : ι), Sq (p k)
  --> p0 : ∀ (k : ι) (u : Y → ℝ), Sq u → ip (tp u (a k)) (F ∘ Prod.swap) = ip u (p k)
  --> pe : L * (ip (F ∘ Prod.swap) (F ∘ Prod.swap) - ∑ k, ip (p k) (p k)) + ∑ k, d k * ip (p k) (p k) ≤ ∫ (z : Y × X), (G ∘ Prod.swap) z
  have sw (f g:X×Y → ℝ) : ip (f∘Prod.swap) (g∘Prod.swap)=ip f g := integral_prod_swap (fun z=>f z*g z)
  rw [sw,show ∫ z,(G∘Prod.swap) z=∫ z,G z from integral_prod_swap G] at pe
  --> pe : L * (ip F F - ∑ k, ip (p k) (p k)) + ∑ k, d k * ip (p k) (p k) ≤ ∫ (z : X × Y), G z
  have pi k u (hu:Sq u) : ip (tp (a k) u) F=ip u (p k) := by
    rw [←p0 k u hu,←sw];congr 1;ext;/-> x✝ : Y × X  ⊢ (tp (a k) u ∘ Prod.swap) x✝ = tp u (a k) x✝ -/ simp [tp,mul_comm]
  obtain ⟨c,hc⟩:∃ c:ι → κ → ℝ,∀ k l,ip (tp (a k) (b l)) F=c k l:=⟨_,fun _ _=>rfl⟩
  have c1 k l:ip (p k) (b l)=c k l:=by rw [ipc,←pi _ _ (ob.s l),hc]
  have c2 k l:ip (a k) (q l)=c k l:=by rw [←qi _ _ (oa.s k),hc]
  have c3 k l:ip (q l) (a k)=c k l:=by rw [ipc,c2]
  have c4 k l:ip (b l) (p k)=c k l:=by rw [ipc,c1]
  have z:=real_inner_self_nonneg (x:=tl F-∑ k,tl (tp (a k) (p k))-∑ l,tl (tp (q l) (b l))+∑ k,∑ l,c k l•tl (tp (a k) (b l)))
  --> z : 0 ≤ ⟪tl F - ∑ k, tl (tp (a k) (p k)) - ∑ l, tl (tp (q l) (b l)) + ∑ k, ∑ l, c k l • tl (tp (a k) (b l)), tl F - ∑ k, tl (tp (a k) (p k)) - ∑ l, tl (tp (q l) (b l)) + ∑ k, ∑ l, c k l • tl (tp (a k) (b l))⟫
  have s1 k:=tps (oa.s k) (ps k)
  --> s1 : ∀ (k : ι), Sq (tp (a k) (p k))
  have s2 k:=tps (qs k) (ob.s k)
  --> s2 : ∀ (k : κ), Sq (tp (q k) (b k))
  have s3 k l:=tps (oa.s k) (ob.s l)
  --> s3 : ∀ (k : ι) (l : κ), Sq (tp (a k) (b l))
  simp only [inner_add_left,inner_add_right,inner_sub_left,inner_sub_right] at z
  simp only [sum_inner,inner_sum,real_inner_smul_left,real_inner_smul_right,tli,s1,s2,s3,h,tpi,fun u v=>ipc F (tp u v),hc,pi _ _ (ps _),qi _ _ (qs _),oa.o,ob.o,c1,c2,c3,c4] at z
  simp [←sq] at z
  --> z : 0 ≤ ip F F - ∑ x, ip (p x) (p x) - ∑ x, ip (q x) (q x) + ∑ x, ∑ x_1, c x x_1 ^ 2
  have cm:∑ l,∑ k,c k l^2=∑ k,∑ l,c k l^2:=sum_comm
  have u:∑ k,∑ l,d k*c k l^2≤∑ k,d k*ip (p k) (p k):=sum_le_sum fun k _=>by
    --> k : ι;  x✝ : k ∈ univ  ⊢ ∑ l, d k * c k l ^ 2 ≤ d k * ip (p k) (p k)
    simpa only [c4,mul_sum] using mul_le_mul_of_nonneg_left (ob.bs (ps k)) (hd k)
  have v:∑ l,∑ k,e l*c k l^2≤∑ k,e k*ip (q k) (q k):=sum_le_sum fun k _=>by
    --> k : κ;  x✝ : k ∈ univ  ⊢ ∑ k_1, e k * c k_1 k ^ 2 ≤ e k * ip (q k) (q k)
    simpa only [c2,mul_sum] using mul_le_mul_of_nonneg_left (oa.bs (qs k)) (he k)
  rw [sum_comm] at v
  --> v : ∑ y, ∑ x, e x * c y x ^ 2 ≤ ∑ k, e k * ip (q k) (q k)
  simp only [Ee,Df,hc,Fintype.sum_prod_type,add_mul,sum_add_distrib]
  --> ⊢ L * (ip F F - ∑ x, ∑ x_1, c x x_1 ^ 2) + (∑ x, ∑ x_1, d x * c x x_1 ^ 2 + ∑ x, ∑ x_1, e x_1 * c x x_1 ^ 2) ≤ …
  linarith [mul_nonneg l z]
def tn {n} (b:ι → X → ℝ) (K:Fin n → ι) (x:Fin n → X) := ∏ i,b (K i) (x i)
lemma ON.tn {b:ι → X → ℝ} (o:ON b) (n) : ON (tn (n:=n) b) := by
  constructor
  --> ⊢ ∀ (i : Fin n → ι), Sq (_root_.tn b i)
  · intro K
    --> K : Fin n → ι  ⊢ Sq (_root_.tn b K)
    refine (memLp_two_iff_integrable_sq (Finset.aestronglyMeasurable_fun_prod _ fun i _=>(o.s _).1.comp_quasiMeasurePreserving (Measure.quasiMeasurePreserving_eval _ i))).2 ?_
    --> ⊢ Integrable (fun x => (∏ i, (b (K i) ∘ Function.eval i) x) ^ 2) (Measure.pi fun i => volume)
    simp only [←prod_pow]
    --> ⊢ Integrable (fun x => ∏ x_1, (b (K x_1) ∘ Function.eval x_1) x ^ 2) (Measure.pi fun i => volume)
    exact Integrable.fintype_prod fun i=>(o.s (K i)).integrable_sq
  --> ⊢ ∀ (i j : Fin n → ι), ip (_root_.tn b i) (_root_.tn b j) = if i = j then 1 else 0
  · intro K J
    --> K J : Fin n → ι  ⊢ ip (_root_.tn b K) (_root_.tn b J) = if K = J then 1 else 0
    simp only [ip,_root_.tn,←prod_mul_distrib]
    --> ⊢ ∫ (x : Fin n → X), ∏ x_1, b (K x_1) (x x_1) * b (J x_1) (x x_1) = if K = J then 1 else 0
    rw [integral_fintype_prod_volume_eq_prod (fun i x=>b (K i) x*b (J i) x)]
    --> ⊢ ∏ i, ∫ (x : X), b (K i) x * b (J i) x = if K = J then 1 else 0
    change ∏ i,ip _ _=_
    --> ⊢ ∏ i, ip (b (K i)) (b (J i)) = if K = J then 1 else 0
    simp [o.o,prod_ite_zero,funext_iff]
lemma tensor {b:ι → X → ℝ} (o:ON b) {L e} (l:0≤L) (he:∀ i,0≤e i) (n) (F:(Fin n → X) → ℝ) (G:Fin n → (Fin n → X) → ℝ) (h:Sq F) (g:∀ i,Integrable (G i)) (H:∀ i x,Ee L e b (fun y=>F (Function.update x i y))≤∫ y,G i (Function.update x i y)) : Ee L (fun K=>∑ i,e (K i)) (tn b) F≤∑ i,∫ x,G i x := by
  induction n with
  --> F : (Fin 0 → X) → ℝ;  G : Fin 0 → (Fin 0 → X) → ℝ;  g : ∀ (i : Fin 0), Integrable (G i) volume
  --> H : ∀ (i : Fin 0) (x : Fin 0 → X), …
  --> ⊢ Ee L (fun K => ∑ i, e (K i)) (tn b) F ≤ ∑ i, ∫ (x : Fin 0 → X), G i x
  | zero => simp [Ee,Df,ip,tn,Measure.volume_pi_eq_dirac (α:=fun _:Fin 0=>X) Fin.elim0,sq]
  | succ n ih =>
    --> ih : ∀ (F : (Fin n → X) → ℝ) (G : Fin n → (Fin n → X) → ℝ), Sq F → (∀ (i : Fin n), Integrable (G i) volume) → (∀ (i : Fin n) (x : Fin n → X), (Ee L e b fun y => F (Function.update x i y)) ≤ ∫ (y : X), G i (Function.update x i y)) → Ee L (fun K => ∑ i, e (K i)) (tn b) F ≤ ∑ i, ∫ (x : Fin n → X), G i x
    --> F : (Fin (n + 1) → X) → ℝ;  G : Fin (n + 1) → (Fin (n + 1) → X) → ℝ
    --> g : ∀ (i : Fin (n + 1)), Integrable (G i) volume;  H : ∀ (i : Fin (n + 1)) (x : Fin (n + 1) → X), …
    --> ⊢ Ee L (fun K => ∑ i, e (K i)) (tn b) F ≤ ∑ i, ∫ (x : Fin (n + 1) → X), G i x
    let E:=(MeasurableEquiv.piFinSuccAbove (fun _:Fin (n+1)=>X) 0).symm
    have m:MeasurePreserving E:=(volume_preserving_piFinSuccAbove _ 0).symm
    have ee z:E z=Fin.cons z.1 z.2:=by simp [E,Fin.consEquiv]
    have s:Sq fun z=>F (E z):=h.comp_measurePreserving m
    have j i:Integrable fun z=>G i (E z):=m.integrable_comp_of_integrable (g i)
    have B:=binary s o (o.tn n) (e:=fun K=>∑ i,e (K i)) l he (fun K=>sum_nonneg fun _ _=>he _) (j 0) (integrable_finset_sum univ fun (i:Fin n) _=>j i.succ) (by
      --> ⊢ ∀ᵐ (y : Fin n → X), (Ee L e b fun x => F (E (x, y))) ≤ ∫ (x : X), G 0 (E (x, y))
      refine .of_forall fun y=>?_
      --> y : Fin n → X
      rcases isEmpty_or_nonempty X with k|⟨⟨x⟩⟩
      --> k : IsEmpty X
      · simp [Ee,Df,ip,integral_of_isEmpty]
      --> x : X
      simpa only [ee,Fin.update_cons_zero] using H 0 (Fin.cons x y)) (by
      --> ⊢ ∀ᵐ (x : X), (Ee L (fun K => ∑ i, e (K i)) (tn b) fun y => F (E (x, y))) ≤ ∫ (y : Fin n → X), ∑ i, G i.succ (E (x, y))
      filter_upwards [s.integrable_sq.prod_right_ae,s.1.prodMk_left,ae_all_iff.2 fun i=>(j i).prod_right_ae] with x a c d
      --> x : X;  a : Integrable (fun y => F (E (x, y)) ^ 2) volume
      --> c : AEStronglyMeasurable (fun y => F (E (x, y))) volume
      --> d : ∀ (i : Fin (n + 1)), Integrable (fun y => G i (E (x, y))) volume
      rw [integral_finset_sum _ fun (i:Fin n) _=>d i.succ]
      --> ⊢ (Ee L (fun K => ∑ i, e (K i)) (tn b) fun y => F (E (x, y))) ≤ ∑ i, ∫ (a : Fin n → X), G i.succ (E (x, a))
      refine ih _ _ ((memLp_two_iff_integrable_sq c).2 a) (fun i=>d i.succ) fun i y=>?_
      --> i : Fin n;  y : Fin n → X
      --> ⊢ (Ee L e b fun y_1 => F (E (x, Function.update y i y_1))) ≤ ∫ (y_1 : X), G i.succ (E (x, Function.update y i y_1))
      simpa only [ee,Fin.cons_update] using H i.succ (Fin.cons x y))
    --> B : (Ee L (fun k => e k.1 + ∑ i, e (k.2 i)) (fun k => tp (b k.1) (tn b k.2)) fun z => F (E z)) ≤ (∫ (z : X × (Fin n → X)), G 0 (E z)) + ∫ (z : X × (Fin n → X)), ∑ i, G i.succ (E z)
    rw [integral_finset_sum _ fun (i:Fin n) _=>j i.succ] at B
    --> B : … ≤ … + ∑ i, ∫ (a : X × (Fin n → X)), G i.succ (E a)
    simp only [m.integral_comp'] at B
    --> B : … ≤ ∫ (y : Fin (n + 1) → X), G 0 y ∂volume + ∑ x, ∫ (y : Fin (n + 1) → X), G x.succ y ∂volume
    have k (K:ι×(Fin n → ι)):ip (tn b (Fin.cons K.1 K.2)) F=ip (tp (b K.1) (tn b K.2)) fun z=>F (E z):=by
      rw [ip,←m.integral_comp'];/-> ⊢ ∫ (x : X × (Fin n → X)), tn b (Fin.cons K.1 K.2) (E x) * F (E x) ∂volume = … -/ simp [ip,tp,tn,Fin.prod_univ_succ,ee]
    have k2:ip F F=ip (fun z=>F (E z)) fun z=>F (E z):=(m.integral_comp' _).symm
    unfold Ee Df at *
    --> H : ∀ (i : Fin (n + 1)) (x : Fin (n + 1) → X), L * ((ip (fun y => F (Function.update x i y)) fun y => F (Function.update x i y)) - ∑ i_1, (ip (b i_1) fun y => F (Function.update x i y)) ^ 2) + ∑ i_1, e i_1 * (ip (b i_1) fun y => F (Function.update x i y)) ^ 2 ≤ …
    --> B : L * ((ip (fun z => F (E z)) fun z => F (E z)) - ∑ i, (ip ((fun k => tp (b k.1) (tn b k.2)) i) fun z => F (E z)) ^ 2) + ∑ i, (fun k => e k.1 + ∑ i, e (k.2 i)) i * (ip ((fun k => tp (b k.1) (tn b k.2)) i) fun z => F (E z)) ^ 2 ≤ …
    --> ⊢ L * (ip F F - ∑ i, ip (tn b i) F ^ 2) + ∑ i, (fun K => ∑ i, e (K i)) i * ip (tn b i) F ^ 2 ≤ ∑ i, ∫ (x : Fin (n + 1) → X), G i x
    rw [←(Fin.consEquiv fun _=>ι).sum_comp,←(Fin.consEquiv fun _=>ι).sum_comp]
    --> ⊢ L * (ip F F - ∑ i, ip (tn b ((Fin.consEquiv fun x => ι) i)) F ^ 2) + ∑ i, (fun K => ∑ i, e (K i)) ((Fin.consEquiv fun x => ι) i) * ip (tn b ((Fin.consEquiv fun x => ι) i)) F ^ 2 ≤ ∑ i, ∫ (x : Fin (n + 1) → X), G i x
    simpa only [Fin.consEquiv,Equiv.coe_fn_mk,k,k2,Fin.sum_univ_succ,Fin.cons_zero,Fin.cons_succ] using B

lemma line (m:ℕ) (hm:0< m) : ∃ n≤2*m,∃ b:Fin n → ℝ → ℝ,ON b ∧ ∀ f g:ℝ → ℝ,(∀ x,HasDerivAt f (g x) x) → Sq f → Sq g → (∀ x,4.8≤ |x| → f x=0) → Df b f≤2.34/m^2*ip g g := by
  have ab:(-4.8:ℝ)<4.8:=by norm_num
  let I:=Set.Ioc (-4.8:ℝ) 4.8
  let w (k:ℤ) (x:ℝ):ℂ:=fourier (-k) (x:AddCircle (4.8 - -4.8:ℝ))
  have wc k:Continuous (w k):=(fourier _).continuous.comp (AddCircle.continuous_mk' _)
  have ws k:MemLp (w k) 2 (volume.restrict I):=.of_bound (wc k).aestronglyMeasurable 1 (.of_forall fun x=>(Circle.norm_coe _).le)
  let r (s:Bool):ℂ →L[ℝ] ℝ:=if s then Complex.reCLM else Complex.imCLM
  let v (k:Bool×Fin m):=I.indicator fun x=>r k.1 (w k.2 x)
  have vs k:Sq (v k):=(memLp_indicator_iff_restrict measurableSet_Ioc).2 ((r k.1).comp_memLp' (ws _))
  let c (f:ℝ → ℝ):=fourierCoeffOn ab fun x=>(f x:ℂ)
  have pa f (h:Sq f):HasSum (fun k=>9.6*‖c f k‖^2) (∫ x in I,f x*f x):=by
    have:=(hasSum_sq_fourierCoeffOn ab (f:=fun x=>(f x:ℂ)) (h.restrict _).ofReal).mul_left 9.6
    --> this : HasSum (fun i => 9.6 * ‖fourierCoeffOn ab (fun x => ↑(f x)) i‖ ^ 2) (9.6 * (4.8 - -4.8)⁻¹ • ∫ (x : ℝ) in -4.8..4.8, ‖↑(f x)‖ ^ 2)
    rw [intervalIntegral.integral_of_le ab.le,smul_eq_mul,←mul_assoc,show (9.6:ℝ)*(4.8 - -4.8)⁻¹=1 by norm_num] at this
    --> this : HasSum … (1 * ∫ (x : ℝ) in Set.Ioc (-4.8) 4.8, ‖↑(f x)‖ ^ 2 ∂volume)
    simpa only [one_mul,Complex.norm_real,norm_eq_abs,sq_abs,←sq] using this
  have le (f:ℝ → ℝ) (h:Sq f):∫ x in I,f x*f x≤ ip f f:=setIntegral_le_integral (imul h h) (.of_forall fun _=>mul_self_nonneg _)
  obtain ⟨n,hn,b,o,sp⟩:=basis0 fun k=>tl (v k)
  --> n : ℕ;  hn : n ≤ Fintype.card (Bool × Fin m);  b : Fin n → ↥(Lp ℝ 2 volume);  o : Orthonormal ℝ b
  --> sp : Submodule.span ℝ (Set.range b) = Submodule.span ℝ (Set.range fun k => tl (v k))
  refine ⟨n,by simpa using hn,_,onl o,fun f g d fs gs z=>?_⟩
  --> f g : ℝ → ℝ;  d : ∀ (x : ℝ), HasDerivAt f (g x) x;  fs : Sq f;  gs : Sq g
  --> z : ∀ (x : ℝ), 4.8 ≤ |x| → f x = 0  ⊢ Df (fun i => ↑↑(b i)) f ≤ 2.34 / ↑m ^ 2 * ip g g
  obtain ⟨p,p1,p2⟩:=proj o (tl f)
  --> p : ↥(Lp ℝ 2 volume);  p1 : ⟪p, p⟫ = ∑ i, ⟪b i, tl f⟫ ^ 2
  --> p2 : ∀ v ∈ Submodule.span ℝ (Set.range b), ⟪v, p⟫ = ⟪v, tl f⟫
  simp only [←ipl,tle fs] at p1 p2
  --> p1 : ip ↑↑p ↑↑p = ∑ x, ip (↑↑(b x)) f ^ 2
  --> p2 : ∀ v ∈ Submodule.span ℝ (Set.range b), ip ↑↑v ↑↑p = ip (↑↑v) f
  have ci k f (h:Sq f):ip (tl (v k)) f=r k.1 (∫ x in I,w k.2 x*f x):=by
    have i:Integrable (fun x=>w k.2 x*f x) (volume.restrict I):=(ws _).integrable_mul (h.restrict I).ofReal
    rw [ipc,tle (vs k),←(r k.1).integral_comp_comm i,←integral_indicator measurableSet_Ioc]
    --> ⊢ ip f (v k) = ∫ (x : ℝ), (Set.Ioc (-4.8) 4.8).indicator (fun x => (r k.1) (w (↑↑k.2) x * ↑(f x))) x
    refine integral_congr_ae (.of_forall fun x=>?_)
    --> x : ℝ
    --> ⊢ (fun x => f x * v k x) x = (Set.Ioc (-4.8) 4.8).indicator (fun x => (r k.1) (w (↑↑k.2) x * ↑(f x))) x
    simp only [v,r,Set.indicator,I];/-> ⊢ (f x * if x ∈ Set.Ioc (-4.8) 4.8 then (if k.1 = true then Complex.reCLM else Complex.imCLM) (w (↑↑k.2) x) else 0) = if x ∈ Set.Ioc (-4.8) 4.8 then (if k.1 = true then Complex.reCLM else Complex.imCLM) (w (↑↑k.2) x * ↑(f x)) else 0 -/ split_ifs <;> simp [mul_comm]
  have eq (k:ℕ) (h:k< m):∫ x in I,w k x*p x=∫ x in I,w k x*f x:=by
    have s s:=p2 (tl (v (s,⟨k,h⟩))) (sp ▸ Submodule.subset_span ⟨_,rfl⟩)
    --> s : ∀ (s : Bool), ip ↑↑(tl (v (s, ⟨k, h⟩))) ↑↑p = ip (↑↑(tl (v (s, ⟨k, h⟩)))) f
    simp only [ci _ _ fs,ci _ _ (Lp.memLp p)] at s
    --> s : ∀ (s : Bool), (r s) (∫ (x : ℝ) in I, w (↑k) x * ↑(↑↑p x)) = (r s) (∫ (x : ℝ) in I, w (↑k) x * ↑(f x))
    exact Complex.ext (s true) (s false)
  have eq2 (k:ℤ) (h:k.natAbs< m):c p k=c f k:=by
    simp only [c,fourierCoeffOn_eq_integral,intervalIntegral.integral_of_le ab.le]
    --> ⊢ (1 / (4.8 - -4.8)) • ∫ (x : ℝ) in Set.Ioc (-4.8) 4.8, (fourier (-k)) ↑x • ↑(↑↑p x) ∂volume = (1 / (4.8 - -4.8)) • ∫ (x : ℝ) in Set.Ioc (-4.8) 4.8, (fourier (-k)) ↑x • ↑(f x) ∂volume
    congr 1
    --> ⊢ ∫ (x : ℝ) in Set.Ioc (-4.8) 4.8, (fourier (-k)) ↑x • ↑(↑↑p x) ∂volume = ∫ (x : ℝ) in Set.Ioc (-4.8) 4.8, (fourier (-k)) ↑x • ↑(f x) ∂volume
    rcases Int.natAbs_eq k with e|e <;> rw [e]
    --> e : k = ↑k.natAbs
    --> ⊢ ∫ (x : ℝ) in Set.Ioc (-4.8) 4.8, (fourier (-↑k.natAbs)) ↑x • ↑(↑↑p x) ∂volume = ∫ (x : ℝ) in Set.Ioc (-4.8) 4.8, (fourier (-↑k.natAbs)) ↑x • ↑(f x) ∂volume
    · exact eq _ h
    --> e : k = -↑k.natAbs
    --> ⊢ ∫ (x : ℝ) in Set.Ioc (-4.8) 4.8, (fourier (- -↑k.natAbs)) ↑x • ↑(↑↑p x) ∂volume = ∫ (x : ℝ) in Set.Ioc (-4.8) 4.8, (fourier (- -↑k.natAbs)) ↑x • ↑(f x) ∂volume
    have:=congrArg (starRingEnd ℂ) (eq _ h)
    --> this : (starRingEnd ℂ) (∫ (x : ℝ) in I, w (↑k.natAbs) x * ↑(↑↑p x)) = (starRingEnd ℂ) (∫ (x : ℝ) in I, w (↑k.natAbs) x * ↑(f x))
    simpa only [←integral_conj,map_mul,Complex.conj_ofReal,w,←fourier_neg,smul_eq_mul] using this
  have H:=hasSum_le (fun k=>?_) (pa f fs) ((pa p (Lp.memLp p)).add ((pa g gs).mul_left (2.34/(m:ℝ)^2)))
  --> H : ∫ (x : ℝ) in I, f x * f x ≤ (∫ (x : ℝ) in I, ↑↑p x * ↑↑p x) + 2.34 / ↑m ^ 2 * ∫ (x : ℝ) in I, g x * g x
  · rw [setIntegral_eq_integral_of_forall_compl_eq_zero (fun x hx=>by rw [z x (by by_contra! h;exact hx ⟨(abs_lt.1 h).1,(abs_lt.1 h).2.le⟩),mul_zero])] at H
    --> H : ∫ (x : ℝ), f x * f x ≤ (∫ (x : ℝ) in I, ↑↑p x * ↑↑p x) + 2.34 / ↑m ^ 2 * ∫ (x : ℝ) in I, g x * g x
    grw [le g gs,le p (Lp.memLp p),p1] at H
    --> H : ∫ (x : ℝ), f x * f x ≤ ∑ x, ip (↑↑(b x)) f ^ 2 + 2.34 / ↑m ^ 2 * ip g g
    exact sub_le_iff_le_add'.2 H
  --> k : ℤ  ⊢ 9.6 * ‖c f k‖ ^ 2 ≤ 9.6 * ‖c (↑↑p) k‖ ^ 2 + 2.34 / ↑m ^ 2 * (9.6 * ‖c g k‖ ^ 2)
  by_cases h:k.natAbs< m
  --> h : k.natAbs < m
  · rw [eq2 k h];/-> ⊢ 9.6 * ‖c f k‖ ^ 2 ≤ 9.6 * ‖c f k‖ ^ 2 + 2.34 / ↑m ^ 2 * (9.6 * ‖c g k‖ ^ 2) -/ exact le_add_of_nonneg_right (by positivity)
  --> h : ¬k.natAbs < m
  have k1:(m:ℝ)≤|(k:ℝ)|:=by
    have:(m:ℤ)≤|k|:=by rw [Int.abs_eq_natAbs];/-> ⊢ ↑m ≤ ↑k.natAbs -/ omega
    exact_mod_cast this
  have e:=fourierCoeffOn_of_hasDerivAt ab (n:=k) (by omega) (fun x _=>(d x).ofReal_comp) ((intervalIntegrable_iff_integrableOn_Ioc_of_le ab.le).2 ((gs.restrict _).integrable one_le_two).ofReal)
  --> e : fourierCoeffOn ab (fun y => ↑(f y)) k = 1 / (-2 * ↑π * Complex.I * ↑k) * ((fourier (-k)) ↑(-4.8) * (↑(f 4.8) - ↑(f (-4.8))) - (↑4.8 - ↑(-4.8)) * fourierCoeffOn ab (fun x => ↑(g x)) k)
  rw [z 4.8 (le_abs_self _),z (-4.8) (by norm_num)] at e
  --> e : … = 1 / (-2 * ↑π * Complex.I * ↑k) * ((fourier (-k)) ↑(-4.8) * (↑0 - ↑0) - …)
  have t:‖c f k‖≤1/(2*3.14*m)*(9.6*‖c g k‖):=by
    simp only [c,e,sub_self,mul_zero,zero_sub,norm_mul,norm_div,norm_neg,←Complex.ofReal_sub,Complex.ofReal_zero,Complex.norm_real,Complex.norm_I,Complex.norm_intCast,norm_one,Complex.norm_ofNat,mul_one,norm_of_nonneg pi_pos.le]
    --> ⊢ 1 / (2 * π * |↑k|) * (‖4.8 - -4.8‖ * ‖fourierCoeffOn ab (fun x => ↑(g x)) k‖) ≤ 1 / (2 * 3.14 * ↑m) * (9.6 * ‖fourierCoeffOn ab (fun x => ↑(g x)) k‖)
    gcongr
    --> ⊢ 3.14 ≤ π
    exacts [pi_gt_d2.le,by norm_num]
  refine le_add_of_nonneg_of_le (by positivity) ?_
  --> ⊢ 9.6 * ‖c f k‖ ^ 2 ≤ 2.34 / ↑m ^ 2 * (9.6 * ‖c g k‖ ^ 2)
  grw [t];ring_nf;gcongr 1;/-> ⊢ 552960 / 24649 ≤ 2808 / 125 -/ norm_num
end
end
noncomputable section
open MeasureTheory Finset Real
open scoped RealInnerProductSpace
section
open Classical
variable {ι κ:Type} [Fintype ι] [Fintype κ] {n:ℕ}
abbrev Cf (n:ℕ) := Fin n → Space
def ev (d:Fin 3):Space:=EuclideanSpace.single d 1
def gr (f:Space → ℝ) (x:Space):=∑ d,fderiv ℝ f x (ev d)^2
lemma gr0 (f x):0≤gr f x:=by unfold gr;positivity
lemma regn {x} (h:x∈region):‖x‖≤7:=by
  obtain ⟨a,b,c⟩:=h
  --> a : |x.ofLp 0| < 2.9;  b : |x.ofLp 1| < 4.1;  c : |x.ofLp 2| < 4.8
  have:=EuclideanSpace.norm_sq_eq x
  --> this : ‖x‖ ^ 2 = ∑ i, ‖x.ofLp i‖ ^ 2
  simp only [Fin.sum_univ_three,norm_eq_abs] at this
  --> this : ‖x‖ ^ 2 = |x.ofLp 0| ^ 2 + |x.ofLp 1| ^ 2 + |x.ofLp 2| ^ 2
  nlinarith [abs_nonneg (x 0),abs_nonneg (x 1),abs_nonneg (x 2)]
structure Tst (f:Space → ℝ):Prop where
  d:ContDiff ℝ 1 f
  z:∀ x,f x≠0 → x∈region
lemma Tst.c {f} (h:Tst f):HasCompactSupport f:=.intro (isCompact_closedBall 0 7) fun x k=>by
  --> ⊢ f x = 0
  by_contra a;/-> a : ¬f x = 0  ⊢ False -/ exact k (by simpa using regn (h.z x a))
lemma Tst.s {f} (h:Tst f):Sq f:=h.d.continuous.memLp_of_hasCompactSupport h.c
lemma dc {E:Type} [NormedAddCommGroup E] [NormedSpace ℝ E] {f:E → ℝ} (h:ContDiff ℝ 1 f) (v):Continuous fun x=>fderiv ℝ f x v:=(h.continuous_fderiv one_ne_zero).clm_apply continuous_const
lemma Tst.ds {f} (h:Tst f) (v):Sq fun x=>fderiv ℝ f x v:=(dc h.d v).memLp_of_hasCompactSupport (h.c.fderiv_apply ℝ v)
lemma Tst.g {f} (h:Tst f):Integrable (gr f):=integrable_finset_sum _ fun _ _=>(h.ds _).integrable_sq
lemma cube (m:ℕ) (hm:0< m):∃ n≤2*m,∃ b:(Fin 3 → Fin n) → Space → ℝ,ON b ∧ ∀ f,Tst f → Df b f≤2.34/m^2*∫ x,gr f x:=by
  obtain ⟨n,hn,b,o,H⟩:=line m hm
  --> n : ℕ;  hn : n ≤ 2 * m;  b : Fin n → ℝ → ℝ;  o : ON b
  --> H : ∀ (f g : ℝ → ℝ), (∀ (x : ℝ), HasDerivAt f (g x) x) → Sq f → Sq g → (∀ (x : ℝ), 4.8 ≤ |x| → f x = 0) → Df b f ≤ 2.34 / ↑m ^ 2 * ip g g
  have M:=PiLp.volume_preserving_toLp (Fin 3)
  --> M : MeasurePreserving (WithLp.toLp 2) volume volume
  have I (f:Space → ℝ):∫ x,f x=∫ x,f (WithLp.toLp 2 x):=(M.integral_comp (MeasurableEquiv.toLp 2 _).measurableEmbedding f).symm
  refine ⟨n,hn,fun K x=>tn b K x.ofLp,⟨fun K=>((o.tn 3).s K).comp_measurePreserving (PiLp.volume_preserving_ofLp _),fun K J=>(I _).trans ((o.tn 3).o K J)⟩,fun f h=>?_⟩
  --> f : Space → ℝ;  h : Tst f  ⊢ Df (fun K x => tn b K x.ofLp) f ≤ 2.34 / ↑m ^ 2 * ∫ (x : Space), gr f x
  have:=tensor o (e:=fun _=>0) zero_le_one (fun _=>le_rfl) 3 (fun x=>f (.toLp 2 x)) (fun d x=>2.34/m^2*fderiv ℝ f (.toLp 2 x) (ev d)^2) (h.s.comp_measurePreserving M) (fun d=>(M.integrable_comp_of_integrable (h.ds _).integrable_sq).const_mul _) (fun d x=>by
    --> d : Fin 3;  x : Fin 3 → ℝ
    --> ⊢ (Ee 1 (fun x => 0) b fun y => f (WithLp.toLp 2 (Function.update x d y))) ≤ ∫ (y : ℝ), 2.34 / ↑m ^ 2 * (fderiv ℝ f (WithLp.toLp 2 (Function.update x d y))) (ev d) ^ 2
    let u (y:ℝ):Space:=.toLp 2 (Function.update x d y)
    have ue:Topology.IsClosedEmbedding u:=Function.LeftInverse.isClosedEmbedding (f:=fun z:Space=>z d) (fun y=>by simp [u]) (by fun_prop) (by fun_prop)
    have ud y:HasDerivAt u (ev d) y:=(EuclideanSpace.equiv (Fin 3) ℝ).symm.hasFDerivAt.comp_hasDerivAt y (hasDerivAt_update x d y)
    have:=H (fun y=>f (u y)) (fun y=>fderiv ℝ f (u y) (ev d)) (fun y=>(h.d.differentiable one_ne_zero _).hasFDerivAt.comp_hasDerivAt y (ud y)) ((h.d.continuous.comp ue.continuous).memLp_of_hasCompactSupport (h.c.comp_isClosedEmbedding ue)) (((dc h.d _).comp ue.continuous).memLp_of_hasCompactSupport ((h.c.fderiv_apply ℝ _).comp_isClosedEmbedding ue)) (fun y hy=>by
      --> y : ℝ;  hy : 4.8 ≤ |y|  ⊢ f (u y) = 0
      by_contra k
      --> k : ¬f (u y) = 0  ⊢ False
      obtain ⟨a,b,c⟩:=h.z _ k
      --> o : ON b✝
      --> H : ∀ (f g : ℝ → ℝ), (∀ (x : ℝ), HasDerivAt f (g x) x) → Sq f → Sq g → (∀ (x : ℝ), 4.8 ≤ |x| → f x = 0) → Df b✝ f ≤ 2.34 / ↑m ^ 2 * ip g g
      --> a : |(u y).ofLp 0| < 2.9;  b : |(u y).ofLp 1| < 4.1;  c : |(u y).ofLp 2| < 4.8
      fin_cases d <;> simp [u] at a b c <;> linarith)
    --> this : (Df b fun y => f (u y)) ≤ 2.34 / ↑m ^ 2 * ip (fun y => (fderiv ℝ f (u y)) (ev d)) fun y => (fderiv ℝ f (u y)) (ev d)
    simpa [Ee,integral_const_mul,ip,sq,u] using this)
  --> this : (Ee 1 (fun K => ∑ i, 0) (tn b) fun x => f (WithLp.toLp 2 x)) ≤ ∑ i, ∫ (x : Fin 3 → ℝ), 2.34 / ↑m ^ 2 * (fderiv ℝ f (WithLp.toLp 2 x)) (ev i) ^ 2
  unfold gr
  --> ⊢ Df (fun K x => tn b K x.ofLp) f ≤ 2.34 / ↑m ^ 2 * ∫ (x : Space), ∑ d, (fderiv ℝ f x) (ev d) ^ 2
  rw [integral_finset_sum _ fun _ _=>(h.ds _).integrable_sq]
  --> ⊢ Df (fun K x => tn b K x.ofLp) f ≤ 2.34 / ↑m ^ 2 * ∑ i, ∫ (a : Space), (fderiv ℝ f a) (ev i) ^ 2
  simpa [Ee,Df,ip,I,integral_const_mul,mul_sum] using this
def Flg (q:(Space → ℝ) → ℝ) (L z:ℝ):=∃ (ι:Type) (_:Fintype ι) (b:ι → Space → ℝ) (e:ι → ℝ),ON b ∧ ∑ i,log (1+exp (-10*e i))≤z ∧ ∀ f,Tst f → Ee L e b f≤q f
lemma flag {q L z} (h:Flg q L z) (j:ℕ):Flg (fun f=>q f+0.0005*(1-(1/4)^j)*∫ x,gr f x) (L+0.3*j) (z+1215000*exp (-10*L)*(1-0.4^j)):=by
  induction j with
  --> ⊢ Flg (fun f => q f + 5e-4 * (1 - (1 / 4) ^ 0) * ∫ (x : Space), gr f x) (L + 0.3 * ↑0) (z + 1215000 * rexp (-10 * L) * (1 - 0.4 ^ 0))
  | zero => simpa using h
  | succ j ih =>
    --> ih : Flg (fun f => q f + 5e-4 * (1 - (1 / 4) ^ j) * ∫ (x : Space), gr f x) (L + 0.3 * ↑j) (z + 1215000 * rexp (-10 * L) * (1 - 0.4 ^ j))
    --> ⊢ Flg (fun f => q f + 5e-4 * (1 - (1 / 4) ^ (j + 1)) * ∫ (x : Space), gr f x) (L + 0.3 * ↑(j + 1)) (z + 1215000 * rexp (-10 * L) * (1 - 0.4 ^ (j + 1)))
    obtain ⟨ι,_,b,e,o,hz,H⟩:=ih
    --> ι : Type;  w✝ : Fintype ι;  b : ι → Space → ℝ;  e : ι → ℝ;  o : ON b
    --> hz : ∑ i, log (1 + rexp (-10 * e i)) ≤ z + 1215000 * rexp (-10 * L) * (1 - 0.4 ^ j)
    --> H : ∀ (f : Space → ℝ), Tst f → Ee (L + 0.3 * ↑j) e b f ≤ (fun f => q f + 5e-4 * (1 - (1 / 4) ^ j) * ∫ (x : Space), gr f x) f
    obtain ⟨n,hn,v,ov,hv⟩:=cube (45*2^j) (by positivity)
    --> n : ℕ;  hn : n ≤ 2 * (45 * 2 ^ j);  v : (Fin 3 → Fin n) → Space → ℝ;  ov : ON v
    --> hv : ∀ (f : Space → ℝ), Tst f → Df v f ≤ 2.34 / ↑(45 * 2 ^ j) ^ 2 * ∫ (x : Space), gr f x
    obtain ⟨m,hm,c,oc,c1,c2⟩:=o.more ov
    --> m : ℕ;  hm : m ≤ Fintype.card (Fin 3 → Fin n);  c : ι ⊕ Fin m → Space → ℝ;  oc : ON c
    --> c1 : ∀ (i : ι) (f : Space → ℝ), ip (c (Sum.inl i)) f = ip (b i) f
    --> c2 : ∀ (f : Space → ℝ), Sq f → Df c f ≤ Df v f
    refine ⟨_,inferInstance,c,Sum.elim e fun _=>L+0.3*j,oc,?_,fun f hf=>?_⟩
    --> ⊢ ∑ i, log (1 + rexp (-10 * Sum.elim e (fun x => L + 0.3 * ↑j) i)) ≤ z + …
    · have a:(m:ℝ)≤(2*(45*2^j))^3:=by
        simp at hm;/-> hm : m ≤ n ^ 3 -/ exact_mod_cast hm.trans (Nat.pow_le_pow_left hn 3)
      have e3:exp (-3)≤1/20:=by
        rw [exp_neg,one_div];gcongr
        --> ⊢ 20 ≤ rexp 3
        refine le_trans ?_ (sum_le_exp_of_nonneg (by norm_num) 10)
        --> ⊢ 20 ≤ ∑ i ∈ range 10, 3 ^ i / ↑i.factorial
        norm_num [sum_range_succ,Nat.factorial]
      have l:log (1+exp (-10*(L+0.3*j)))≤exp (-10*L)*(1/20)^j:=by
        grw [log_le_sub_one_of_pos (by positivity),←e3,←exp_nat_mul,←exp_add];apply le_of_eq;/-> ⊢ 1 + rexp (-10 * (L + 0.3 * ↑j)) - 1 = rexp (-10 * L + ↑j * -3) -/ ring_nf
      simp only [Fintype.sum_sum_type,Sum.elim_inl,Sum.elim_inr,sum_const,card_univ,Fintype.card_fin,nsmul_eq_mul]
      --> ⊢ ∑ a₁, log (1 + rexp (-10 * e a₁)) + ↑m * log (1 + rexp (-10 * (L + 0.3 * ↑j))) ≤ …
      grw [hz,l,a]
      --> ⊢ z + 1215000 * rexp (-10 * L) * (1 - 0.4 ^ j) + (2 * (45 * 2 ^ j)) ^ 3 * (rexp (-10 * L) * (1 / 20) ^ j) ≤ …
      have:(0.4:ℝ)^j=(2^j)^3*(1/20)^j:=by rw [pow_right_comm,←mul_pow];/-> ⊢ 0.4 ^ j = (2 ^ 3 * (1 / 20)) ^ j -/ norm_num
      rw [pow_succ _ j,this];apply le_of_eq;/-> ⊢ z + 1215000 * rexp (-10 * L) * (1 - (2 ^ j) ^ 3 * (1 / 20) ^ j) + … = z + 1215000 * rexp (-10 * L) * (1 - (2 ^ j) ^ 3 * (1 / 20) ^ j * 0.4) -/ ring
    --> f : Space → ℝ;  hf : Tst f  ⊢ Ee (L + 0.3 * ↑(j + 1)) (Sum.elim e fun x => L + 0.3 * ↑j) c f ≤ … f
    have a:=(c2 f hf.s).trans (hv f hf)
    --> a : Df c f ≤ 2.34 / ↑(45 * 2 ^ j) ^ 2 * ∫ (x : Space), gr f x
    have d:2.34/((45*2^j:ℕ):ℝ)^2=2.34/2025*(1/4)^j:=by
      push_cast;rw [mul_pow,pow_right_comm,one_div_pow];norm_num;/-> ⊢ 117 / 50 / (2025 * 4 ^ j) = 13 / 11250 * (4 ^ j)⁻¹ -/ ring
    rw [d] at a
    --> a : Df c f ≤ 2.34 / 2025 * (1 / 4) ^ j * ∫ (x : Space), gr f x
    have p:0≤(1/4:ℝ)^j*∫ x,gr f x:=mul_nonneg (by positivity) (integral_nonneg (gr0 f))
    have:=H f hf
    --> this : Ee (L + 0.3 * ↑j) e b f ≤ (fun f => q f + 5e-4 * (1 - (1 / 4) ^ j) * ∫ (x : Space), gr f x) f
    simp only [Ee,Df,Fintype.sum_sum_type,Sum.elim_inl,Sum.elim_inr,c1,←mul_sum,pow_succ _ j,Nat.cast_succ] at a this ⊢
    --> this : (L + 0.3 * ↑j) * (ip f f - ∑ i, ip (b i) f ^ 2) + ∑ i, e i * ip (b i) f ^ 2 ≤ …
    --> a : ip f f - (∑ x, ip (b x) f ^ 2 + ∑ a₂, ip (c (Sum.inr a₂)) f ^ 2) ≤ …
    --> ⊢ (L + 0.3 * (↑j + 1)) * (ip f f - (∑ x, ip (b x) f ^ 2 + ∑ a₂, ip (c (Sum.inr a₂)) f ^ 2)) + (∑ a₁, e a₁ * ip (b a₁) f ^ 2 + (L + 0.3 * ↑j) * ∑ a₂, ip (c (Sum.inr a₂)) f ^ 2) ≤ q f + 5e-4 * (1 - (1 / 4) ^ j * (1 / 4)) * ∫ (x : Space), gr f x
    linarith
def sg (p:Equiv.Perm (Fin n)):ℝ:=((Equiv.Perm.sign p:ℤ):ℝ)
lemma sgm (p q:Equiv.Perm (Fin n)):sg (p*q)=sg p*sg q:=by simp [sg]
lemma sg2 (p:Equiv.Perm (Fin n)):sg p*sg p=1:=by
  rcases Int.units_eq_one_or (Equiv.Perm.sign p) with h|h <;> simp [sg,h]
lemma sgs {i j:Fin n} (h:i≠j):sg (Equiv.swap i j)= -1:=by simp [sg,h]
lemma iperm (p:Equiv.Perm (Fin n)) (f:Cf n → ℝ):∫ x:Cf n,f (x∘p)=∫ x,f x:=
  (volume_measurePreserving_piCongrLeft (fun _=>Space) p).symm.integral_comp' f
def Anti (u:ℕ) (c:(Fin n → ι) → ℝ):=∀ i j:Fin n,i≠j → (i.val<u ↔ j.val<u) → ∀ K,c (K∘Equiv.swap i j)= -c K
lemma antip (u:ℕ) (p:Equiv.Perm (Fin n)) (h:∀ i,(p i).val<u ↔ i.val<u) {c:(Fin n → ι) → ℝ} (a:Anti u c) (K):c (K∘p)=sg p*c K:=by
  induction' k:p.support.card using Nat.strong_induction_on with m ih generalizing p K
  --> m : ℕ
  --> ih : ∀ m_1 < m, ∀ (p : Equiv.Perm (Fin n)), (∀ (i : Fin n), ↑(p i) < u ↔ ↑i < u) → ∀ (K : Fin n → ι), #p.support = m_1 → c (K ∘ ⇑p) = sg p * c K
  --> k : #p.support = m
  by_cases e:p=1
  --> e : p = 1
  · simp [e,sg]
  --> e : ¬p = 1
  obtain ⟨i,hi⟩:∃ i,p i≠i:=by by_contra! z;/-> z : ∀ (i : Fin n), p i = i  ⊢ False -/ exact e (Equiv.ext z)
  have:=ih _ (k ▸ Equiv.Perm.card_support_swap_mul hi) (Equiv.swap i (p i)*p) (fun j=>by
    --> j : Fin n  ⊢ ↑((Equiv.swap i (p i) * p) j) < u ↔ ↑j < u
    have:=h i;have:=h j;simp only [Equiv.Perm.mul_apply,Equiv.swap_apply_def];split_ifs <;> grind) (K∘Equiv.swap i (p i)) rfl
  --> this : c ((K ∘ ⇑(Equiv.swap i (p i))) ∘ ⇑(Equiv.swap i (p i) * p)) = sg (Equiv.swap i (p i) * p) * c (K ∘ ⇑(Equiv.swap i (p i)))
  rw [a _ _ hi.symm (h i).symm,sgm,sgs hi.symm] at this
  --> this : c ((K ∘ ⇑(Equiv.swap i (p i))) ∘ ⇑(Equiv.swap i (p i) * p)) = -1 * sg p * -c K
  simpa [Function.comp_def] using this
lemma count {u} {F:κ → Cf n → ℝ} (oF:ON F) (pa:∀ a,Pauli u (F a)) {b:ι → Space → ℝ} (o:ON b) (w:ι → ℝ) (hw:∀ i,0≤w i):∑ a,∑ K,(∏ i,w (K i))*ip (tn b K) (F a)^2≤(∏ i,(1+w i))^2:=by
  have an a:Anti u fun K=>ip (tn b K) (F a):=by
    intro i j h s K
    --> i j : Fin n;  h : i ≠ j;  s : ↑i < u ↔ ↑j < u;  K : Fin n → ι
    --> ⊢ (fun K => ip (tn b K) (F a)) (K ∘ ⇑(Equiv.swap i j)) = -(fun K => ip (tn b K) (F a)) K
    simp only [ip];rw [←iperm (Equiv.swap i j),←integral_neg]
    --> ⊢ ∫ (x : Cf n), tn b (K ∘ ⇑(Equiv.swap i j)) (x ∘ ⇑(Equiv.swap i j)) * F a (x ∘ ⇑(Equiv.swap i j)) = ∫ (a_1 : Fin n → Space), -(tn b K a_1 * F a a_1)
    congr 1;ext x
    --> x : Cf n
    --> ⊢ tn b (K ∘ ⇑(Equiv.swap i j)) (x ∘ ⇑(Equiv.swap i j)) * F a (x ∘ ⇑(Equiv.swap i j)) = -(tn b K x * F a x)
    rw [pa a i j h s,mul_neg];congr 2
    --> ⊢ tn b (K ∘ ⇑(Equiv.swap i j)) (x ∘ ⇑(Equiv.swap i j)) = tn b K x
    exact Equiv.prod_comp (Equiv.swap i j) fun k=>b (K k) (x k)
  let t (K:Fin n → ι) (i:Fin n):=(decide (i.val<u),K i)
  have tot:(∏ i,(1+w i))^2=∑ S:Finset (Bool×ι),∏ k∈S,w k.2:=by
    rw [←powerset_univ,←prod_one_add,Fintype.prod_prod_type];/-> ⊢ (∏ i, (1 + w i)) ^ 2 = ∏ x, ∏ y, (1 + w (x, y).2) -/ simp
  rw [sum_comm,tot,←sum_filter_of_ne (p:=fun K=>(t K).Injective) (fun K _ h i j e=>by
    --> K : Fin n → ι;  x✝ : K ∈ univ;  h : ∑ x, (∏ i, w (K i)) * ip (tn b K) (F x) ^ 2 ≠ 0;  i j : Fin n
    --> e : t K i = t K j  ⊢ i = j
    by_contra ne
    --> ne : ¬i = j  ⊢ False
    simp only [t,Prod.mk.injEq,decide_eq_decide] at e
    --> e : (↑i < u ↔ ↑j < u) ∧ K i = K j
    refine h (sum_eq_zero fun a _=>?_)
    --> a : κ;  x✝ : a ∈ univ  ⊢ (∏ i, w (K i)) * ip (tn b K) (F a) ^ 2 = 0
    have:=an a i j ne e.1 K
    --> this : (fun K => ip (tn b K) (F a)) (K ∘ ⇑(Equiv.swap i j)) = -(fun K => ip (tn b K) (F a)) K
    rw [show K∘Equiv.swap i j=K from funext (Equiv.apply_swap_eq_self e.2)] at this
    --> this : (fun K => ip (tn b K) (F a)) K = -(fun K => ip (tn b K) (F a)) K
    have z:ip (tn b K) (F a)=0:=by linarith
    simp [z]),←sum_fiberwise _ (fun K=>univ.image (t K))]
  --> ⊢ ∑ j, ∑ i ∈ {x | Function.Injective (t x)} with image (t i) univ = j, ∑ x, (∏ i_1, w (i i_1)) * ip (tn b i) (F x) ^ 2 ≤ ∑ S, ∏ k ∈ S, w k.2
  refine sum_le_sum fun S _=>?_
  --> S : Finset (Bool × ι);  x✝ : S ∈ univ
  --> ⊢ ∑ i ∈ {x | Function.Injective (t x)} with image (t i) univ = S, … ≤ ∏ k ∈ S, w k.2
  generalize hA:Finset.filter (fun K=>univ.image (t K)=S) (univ.filter fun K=>(t K).Injective)=A
  --> A : Finset (Fin n → ι);  hA : {K ∈ {K | Function.Injective (t K)} | image (t K) univ = S} = A
  --> ⊢ ∑ i ∈ A, ∑ x, (∏ i_1, w (i i_1)) * ip (tn b i) (F x) ^ 2 ≤ ∏ k ∈ S, w k.2
  have mem K (h:K∈A):(t K).Injective ∧ univ.image (t K)=S:=by simpa [←hA] using h
  rw [sum_congr rfl (g:=fun K=>(∏ k∈S,w k.2)*∑ a,ip (tn b K) (F a)^2) (fun K h=>by rw [←(mem K h).2,prod_image (mem K h).1.injOn,mul_sum]),←mul_sum]
  --> ⊢ (∏ k ∈ S, w k.2) * ∑ i ∈ A, ∑ a, ip (tn b i) (F a) ^ 2 ≤ ∏ k ∈ S, w k.2
  refine mul_le_of_le_one_right (prod_nonneg fun _ _=>hw _) ?_
  --> ⊢ ∑ i ∈ A, ∑ a, ip (tn b i) (F a) ^ 2 ≤ 1
  rcases A.eq_empty_or_nonempty with rfl|⟨J,hJ⟩
  --> hA : {K ∈ {K | Function.Injective (t K)} | image (t K) univ = S} = ∅
  --> mem : ∀ K ∈ ∅, Function.Injective (t K) ∧ image (t K) univ = S
  --> ⊢ ∑ i ∈ ∅, ∑ a, ip (tn b i) (F a) ^ 2 ≤ 1
  · simp
  --> J : Fin n → ι;  hJ : J ∈ A
  have ex K (h:K∈A):∃ s:ℝ,s*s=1 ∧ ∀ a,ip (tn b K) (F a)=s*ip (tn b J) (F a):=by
    have i i:∃ j,t J j=t K i:=by
      have:=mem_image_of_mem (t K) (mem_univ i)
      --> this : t K i ∈ image (t K) univ
      rw [(mem K h).2,←(mem J hJ).2] at this;/-> this : t K i ∈ image (t J) univ -/ simpa using this
    choose p hp using i
    --> p : Fin n → Fin n;  hp : ∀ (i : Fin n), t J (p i) = t K i
    have inj:p.Injective:=fun i j e=>(mem K h).1 (by rw [←hp,e,hp])
    simp only [t,Prod.mk.injEq,decide_eq_decide] at hp
    --> hp : ∀ (i : Fin n), (↑(p i) < u ↔ ↑i < u) ∧ J (p i) = K i
    let q:=Equiv.ofBijective p inj.bijective_of_finite
    refine ⟨sg q,sg2 q,fun a=>?_⟩
    --> a : κ  ⊢ ip (tn b K) (F a) = sg q * ip (tn b J) (F a)
    rw [show K=J∘q from funext fun i=>(hp i).2.symm]
    --> ⊢ ip (tn b (J ∘ ⇑q)) (F a) = sg q * ip (tn b J) (F a)
    exact antip u q (fun i=>(hp i).1) (an a) J
  choose! s s1 s2 using ex
  --> s : (Fin n → ι) → ℝ;  s1 : ∀ K ∈ A, s K * s K = 1
  --> s2 : ∀ K ∈ A, ∀ (a : κ), ip (tn b K) (F a) = s K * ip (tn b J) (F a)
  have B:=bes oF.l (∑ K∈A,s K•tl (tn b K))
  --> B : ∑ i, ⟪tl (F i), ∑ K ∈ A, s K • tl (tn b K)⟫ ^ 2 ≤ ⟪∑ K ∈ A, s K • tl (tn b K), ∑ K ∈ A, s K • tl (tn b K)⟫
  have e a:⟪tl (F a),∑ K∈A,s K•tl (tn b K)⟫=A.card*ip (tn b J) (F a):=by
    rw [inner_sum,←nsmul_eq_mul,←sum_const]
    --> ⊢ ∑ i ∈ A, ⟪tl (F a), s i • tl (tn b i)⟫ = ∑ _x ∈ A, ip (tn b J) (F a)
    exact sum_congr rfl fun K h=>by rw [real_inner_smul_right,tli (oF.s a) ((o.tn n).s K),ipc,s2 K h,←mul_assoc,s1 K h,one_mul]
  rw [(o.tn n).l.inner_sum] at B
  --> B : ∑ i, ⟪tl (F i), ∑ K ∈ A, s K • tl (tn b K)⟫ ^ 2 ≤ ∑ i ∈ A, (starRingEnd ℝ) (s i) * s i
  simp only [e,conj_trivial,sum_congr rfl s1,mul_pow,←mul_sum,sum_const,nsmul_eq_mul] at B
  --> B : ↑(#A) ^ 2 * ∑ i, ip (tn b J) (F i) ^ 2 ≤ ↑(#A) * 1
  rw [sum_congr rfl (g:=fun K=>∑ a,ip (tn b J) (F a)^2) fun K h=>by simp only [s2 K h,mul_pow,sq (s K),s1 K h,one_mul],sum_const,nsmul_eq_mul]
  --> ⊢ ↑(#A) * ∑ a, ip (tn b J) (F a) ^ 2 ≤ 1
  have:(0:ℝ)<A.card:=by exact_mod_cast card_pos.2 ⟨J,hJ⟩
  nlinarith
def qq (V:Space → ℝ) (f:Space → ℝ):=∫ x,gr f x/2+V x*f x^2
def Gi (V:Space → ℝ) (F:Cf n → ℝ) (i:Fin n) (x:Cf n):=(∑ d,fderiv ℝ F x (Pi.single i (ev d))^2)/2+V (x i)*F x^2
lemma slice {F:Cf n → ℝ} (d:ContDiff ℝ 1 F) (z:∀ x,F x≠0 → ∀ i,x i∈region) (x i):Tst fun y=>F (Function.update x i y):=
  ⟨d.comp (contDiff_update 1 x i),fun y h=>by simpa using z _ h i⟩
lemma sliced {F:Cf n → ℝ} (d:ContDiff ℝ 1 F) (x i y v):fderiv ℝ (fun y=>F (Function.update x i y)) y v=fderiv ℝ F (Function.update x i y) (Pi.single i v):=by
  erw [((d.differentiable one_ne_zero _).hasFDerivAt.comp y (hasFDerivAt_update x (i:=i) y)).fderiv]
  --> ⊢ (fderiv ℝ F (Function.update x i y) ∘SL ContinuousLinearMap.pi (Pi.single i (ContinuousLinearMap.id ℝ Space))) v = …
  simp only [ContinuousLinearMap.comp_apply];congr 1;funext j
  --> j : Fin n
  --> ⊢ (ContinuousLinearMap.pi (Pi.single i (ContinuousLinearMap.id ℝ Space))) v j = Pi.single i v j
  by_cases h:j=i
  --> h : j = i
  · subst h;/-> ⊢ (ContinuousLinearMap.pi (Pi.single j (ContinuousLinearMap.id ℝ Space))) v j = Pi.single j v j -/ simp
  --> h : ¬j = i
  · simp [h]
lemma gibbs {V z} (hV:∀ f,Tst f → Integrable fun x=>V x*f x^2) (fl:∀ B,∃ L,B≤L ∧ Flg (qq V) L z) {u} {F:κ → Cf n → ℝ} (oF:ON F) (pa:∀ a,Pauli u (F a)) (d:∀ a,ContDiff ℝ 1 (F a)) (r:∀ a x,F a x≠0 → ∀ i,x i∈region) (I:∀ a i,Integrable (Gi V (F a) i)):∑ a,exp (-10*∑ i,∫ x,Gi V (F a) i x)≤2*exp z^2:=by
  let E a:=∑ i,∫ x,Gi V (F a) i x
  obtain ⟨B,hB⟩:=Finite.exists_le E
  --> B : ℝ;  hB : ∀ (i : κ), E i ≤ B
  obtain ⟨L,hL,ι,_,b,e,o,hz,H⟩:=fl (|B|+|n*(z/10)|+1-z/10)
  --> L : ℝ;  hL : |B| + |↑n * (z / 10)| + 1 - z / 10 ≤ L;  ι : Type;  w✝ : Fintype ι;  b : ι → Space → ℝ
  --> e : ι → ℝ;  o : ON b;  hz : ∑ i, log (1 + rexp (-10 * e i)) ≤ z
  --> H : ∀ (f : Space → ℝ), Tst f → Ee L e b f ≤ qq V f
  have he i:0≤e i+z/10:=by
    have:=(single_le_sum (f:=fun i=>log (1+exp (-10*e i))) (fun i _=>log_nonneg (by linarith [exp_pos (-10*e i)])) (mem_univ i)).trans hz
    --> this : log (1 + rexp (-10 * e i)) ≤ z
    have: -10*e i≤log (1+exp (-10*e i)):=(le_log_iff_exp_le (by positivity)).2 (by linarith)
    linarith
  have C:=count oF pa o (fun i=>exp (-10*e i)) fun _=>(exp_pos _).le
  --> C : ∑ a, ∑ K, (∏ i, rexp (-10 * e (K i))) * ip (tn b K) (F a) ^ 2 ≤ (∏ i, (1 + rexp (-10 * e i))) ^ 2
  have P:∏ i,(1+exp (-10*e i))≤exp z:=by
    grw [←hz,exp_sum];/-> ⊢ ∏ i, (1 + rexp (-10 * e i)) ≤ ∏ x, rexp (log (1 + rexp (-10 * e x))) -/ exact (prod_congr rfl fun i _=>exp_log (by positivity)).ge
  grw [P] at C
  --> C : ∑ a, ∑ K, (∏ i, rexp (-10 * e (K i))) * ip (tn b K) (F a) ^ 2 ≤ rexp z ^ 2
  refine le_trans (le_trans (sum_le_sum fun a _=>?_) C) (by linarith [sq_nonneg (exp z)])
  --> a : κ;  x✝ : a ∈ univ
  --> ⊢ rexp (-10 * ∑ i, ∫ (x : Cf n), Gi V (F a) i x) ≤ ∑ K, (∏ i, rexp (-10 * e (K i))) * ip (tn b K) (F a) ^ 2
  have n1:ip (F a) (F a)=1:=by simp [oF.o]
  have n2:∫ x,F a x^2=1:=by simpa [ip,sq] using n1
  have j:=(oF.s a).integrable_sq.const_mul (z/10)
  --> j : Integrable (fun x => z / 10 * F a x ^ 2) volume
  have T:=tensor o (L:=L+z/10) (by linarith [abs_nonneg B,abs_nonneg (n*(z/10))]) he n (F a) _ (oF.s a) (fun i=>(I a i).fun_add j) (fun i x=>by
    --> i : Fin n;  x : Fin n → Space
    --> ⊢ (Ee (L + z / 10) (fun i => e i + z / 10) b fun y => F a (Function.update x i y)) ≤ ∫ (y : Space), Gi V (F a) i (Function.update x i y) + z / 10 * F a (Function.update x i y) ^ 2
    have t:=slice (d a) (r a) x i
    --> t : Tst fun y => F a (Function.update x i y)
    have h:=H _ t
    --> h : (Ee L e b fun y => F a (Function.update x i y)) ≤ qq V fun y => F a (Function.update x i y)
    have k:=(t.g.div_const 2).fun_add (hV _ t)
    --> k : Integrable (fun i_1 => gr (fun y => F a (Function.update x i y)) i_1 / 2 + V i_1 * F a (Function.update x i i_1) ^ 2) volume
    simp only [qq,gr,sliced (d a)] at h k
    --> h : … ≤ ∫ (x_1 : Space), (∑ x_2, (fderiv ℝ (F a) (Function.update x i x_1)) (Pi.single i (ev x_2)) ^ 2) / 2 + V x_1 * F a (Function.update x i x_1) ^ 2
    --> k : Integrable (fun i_1 => (∑ x_1, (fderiv ℝ (F a) (Function.update x i i_1)) (Pi.single i (ev x_1)) ^ 2) / 2 + …) volume
    simp only [Gi,Function.update_self]
    --> ⊢ … ≤ ∫ (y : Space), (∑ d, (fderiv ℝ (F a) (Function.update x i y)) (Pi.single i (ev d)) ^ 2) / 2 + V y * F a (Function.update x i y) ^ 2 + …
    rw [integral_add k (t.s.integrable_sq.const_mul _),integral_const_mul]
    --> ⊢ … ≤ (∫ (a_1 : Space), (∑ x_1, (fderiv ℝ (F a) (Function.update x i a_1)) (Pi.single i (ev x_1)) ^ 2) / 2 + V a_1 * F a (Function.update x i a_1) ^ 2) + z / 10 * ∫ (a_1 : Space), F a (Function.update x i a_1) ^ 2
    simp only [Ee,Df,add_mul,sum_add_distrib,←mul_sum,ip,←sq] at h ⊢
    --> h : L * ((∫ (x_1 : Space), F a (Function.update x i x_1) ^ 2) - ∑ i_1, (∫ (x_1 : Space), b i_1 x_1 * F a (Function.update x i x_1)) ^ 2) + ∑ i_1, e i_1 * (∫ (x_1 : Space), b i_1 x_1 * F a (Function.update x i x_1)) ^ 2 ≤ …
    --> ⊢ (long)
    linarith)
  --> T : Ee (L + z / 10) (fun K => ∑ i, (e (K i) + z / 10)) (tn b) (F a) ≤ ∑ i, ∫ (x : Fin n → Space), Gi V (F a) i x + z / 10 * F a x ^ 2
  simp only [integral_add (I a _) j,integral_const_mul,n2,Ee,Df,n1,sum_add_distrib,sum_const,card_univ,Fintype.card_fin,nsmul_eq_mul,add_mul,←mul_sum] at T
  --> T : L * (1 - ∑ i, ip (tn b i) (F a) ^ 2) + z / 10 * (1 - ∑ i, ip (tn b i) (F a) ^ 2) + (∑ x, (∑ x_1, e (x x_1)) * ip (tn b x) (F a) ^ 2 + ↑n * (z / 10) * ∑ i, ip (tn b i) (F a) ^ 2) ≤ ∑ x, ∫ (a_1 : Cf n), Gi V (F a) x a_1 ∂volume + ↑n * (z / 10 * 1)
  have m:=(o.tn n).bs (oF.s a)
  --> m : ∑ i, ip (tn b i) (F a) ^ 2 ≤ ip (F a) (F a)
  rw [n1] at m
  --> m : ∑ i, ip (tn b i) (F a) ^ 2 ≤ 1
  have J:1≤∑ K,((1+10*E a)*ip (tn b K) (F a)^2-10*((∑ i,e (K i))*ip (tn b K) (F a)^2)):=by
    simp only [sum_sub_distrib,←mul_sum,E]
    --> ⊢ 1 ≤ (1 + 10 * ∑ i, ∫ (x : Cf n), Gi V (F a) i x) * ∑ i, ip (tn b i) (F a) ^ 2 - 10 * ∑ i, (∑ i_1, e (i i_1)) * ip (tn b i) (F a) ^ 2
    have:0≤L+z/10-n*(z/10)-1/10-E a:=by linarith [hB a,le_abs_self B,le_abs_self (n*(z/10))]
    simp only [E] at this;/-> this : 0 ≤ L + z / 10 - ↑n * (z / 10) - 1 / 10 - ∑ i, ∫ (x : Cf n), Gi V (F a) i x -/ linarith [mul_nonneg this (sub_nonneg.2 m)]
  refine (le_mul_of_one_le_right (exp_pos (-10*E a)).le J).trans ?_
  --> ⊢ rexp (-10 * E a) * ∑ K, ((1 + 10 * E a) * ip (tn b K) (F a) ^ 2 - 10 * ((∑ i, e (K i)) * ip (tn b K) (F a) ^ 2)) ≤ …
  rw [mul_sum _ _ (exp _)]
  --> ⊢ ∑ i, rexp (-10 * E a) * ((1 + 10 * E a) * ip (tn b i) (F a) ^ 2 - 10 * ((∑ i_1, e (i i_1)) * ip (tn b i) (F a) ^ 2)) ≤ …
  refine sum_le_sum fun K _=>?_
  --> K : Fin n → ι;  x✝ : K ∈ univ
  --> ⊢ rexp (-10 * E a) * ((1 + 10 * E a) * ip (tn b K) (F a) ^ 2 - 10 * ((∑ i, e (K i)) * ip (tn b K) (F a) ^ 2)) ≤ …
  rw [←exp_sum,←mul_sum,show -10*∑ i,e (K i)= -10*E a+(10*E a-10*∑ i,e (K i)) by ring,exp_add]
  --> ⊢ … ≤ rexp (-10 * E a) * rexp (10 * E a - 10 * ∑ i, e (K i)) * ip (tn b K) (F a) ^ 2
  grw [←add_one_le_exp (10*E a-_)]
  --> ⊢ … ≤ rexp (-10 * E a) * (10 * E a - 10 * ∑ i, e (K i) + 1) * ip (tn b K) (F a) ^ 2
  apply le_of_eq;/-> ⊢ rexp (-10 * E a) * ((1 + 10 * E a) * ip (tn b K) (F a) ^ 2 - 10 * ((∑ i, e (K i)) * ip (tn b K) (F a) ^ 2)) = rexp (-10 * E a) * (10 * E a - 10 * ∑ i, e (K i) + 1) * ip (tn b K) (F a) ^ 2 -/ ring
end
end
noncomputable section
open MeasureTheory Finset Real Numerics
def ga (a:ℝ) (A x:Space):=exp (-a*‖x-A‖^2)
lemma nsq (x:Space):‖x‖^2=∑ d,x d^2:=by simp [EuclideanSpace.norm_sq_eq]
lemma gap (a A x):0<ga a A x:=exp_pos _
lemma ga1 {a} (h:0≤a) (A x):ga a A x≤1:=exp_le_one_iff.2 (by nlinarith [sq_nonneg ‖x-A‖])
lemma gas (a A x):ga a A x=ga a x A:=by simp [ga,norm_sub_rev]
lemma gaa (a b A x):ga a A x*ga b A x=ga (a+b) A x:=by simp only [ga,←exp_add];congr 1;ring
lemma gam {a b:ℝ} (h:0<a+b) (A B x):ga a A x*ga b B x=ga (red a b) B A*ga (a+b) ((a+b)⁻¹•(a•A+b•B)) x:=by
  simp only [ga,←exp_add,nsq,Fin.sum_univ_three,red];congr 1;simp;field_simp;ring
section
variable {X ι:Type} [MeasureSpace X] {f g:X → ℝ} {a b:ℝ}
structure HI (f:X → ℝ) (a:ℝ):Prop where
  i:Integrable f
  e:∫ x,f x=a
lemma HI.add (h:HI f a) (k:HI g b):HI (fun x=>f x+g x) (a+b):=⟨h.i.add k.i,by rw [integral_add h.i k.i,h.e,k.e]⟩
lemma HI.sub (h:HI f a) (k:HI g b):HI (fun x=>f x-g x) (a-b):=⟨h.i.sub k.i,by rw [integral_sub h.i k.i,h.e,k.e]⟩
lemma HI.mul (h:HI f a) (c:ℝ):HI (fun x=>c*f x) (c*a):=⟨h.i.const_mul c,by rw [integral_const_mul,h.e]⟩
lemma HI.div (h:HI f a) (c:ℝ):HI (fun x=>f x/c) (a/c):=⟨h.i.div_const c,by rw [integral_div,h.e]⟩
lemma HI.sum (s:Finset ι) {f:ι → X → ℝ} {a:ι → ℝ} (h:∀ i∈s,HI (f i) (a i)):HI (fun x=>∑ i∈s,f i x) (∑ i∈s,a i) := …  -- left out, as it's much like another proof
lemma HI.cg (h:HI f a) (e:∀ x,f x=g x) (k:a=b):HI g b:=by rwa [←funext e,←k]
lemma HI.le (h:HI f a) (k:HI g b) (e:∀ x,f x≤g x):a≤b:=h.e ▸ k.e ▸ integral_mono h.i k.i e
lemma HI.pi [Fintype ι] [SigmaFinite (volume:Measure X)] {f:ι → X → ℝ} {a:ι → ℝ} (h:∀ i,HI (f i) (a i)):HI (fun x:ι → X=>∏ i,f i (x i)) (∏ i,a i) := …  -- left out, as it's much like another proof
lemma HI.bil (s:Finset ι) {f:ι → X → ℝ} {G:ι → ι → ℝ} (h:∀ p∈s,∀ q∈s,HI (fun x=>f p x*f q x) (G p q)) (c d:ι → ℝ):HI (fun x=>(∑ p∈s,c p*f p x)*∑ p∈s,d p*f p x) (∑ p∈s,∑ q∈s,c p*d q*G p q):=
  (HI.sum s fun p i=>HI.sum s fun q j=>(h p i q j).mul (c p*d q)).cg (fun x=>by rw [sum_mul_sum];congr! 2;ring) rfl
lemma gs (c:ℕ) (N:∀ k<dm c,0<NN c k) {f:ℕ → X → ℝ} (h:∀ p∈range (dm c),∀ q∈range (dm c),HI (fun x=>f p x*f q x) (GG c p q)) (k l) (hk:k<dm c) (hl:l<dm c):HI (fun x=>(∑ p∈range (dm c),XX c k p*f p x)*∑ p∈range (dm c),XX c l p*f p x) (if k=l then 1 else 0):=by
  let B k l:=∑ p∈range (dm c),∑ q∈range (dm c),TT k c p*TT l c q*GG c p q
  have sy k l:B k l=B l k:=(HI.bil _ h (TT k c) (TT l c)).e.symm.trans ((ipc _ _).trans (HI.bil _ h (TT l c) (TT k c)).e)
  let w j p:=∑ q∈range (dm c),TT j c q*GG c p q
  have bw k l:∑ p∈range (dm c),TT k c p*w l p=B k l:=by simp only [B,w,mul_sum,mul_assoc]
  have t k p:TT k c p=(if p=k then 1 else 0)-∑ j∈range k,w j k/B j j*TT j c p:=by rw [TT]
  have z k:k<dm c → ∀ l<k,B k l=0:=by
    induction' k using Nat.strong_induction_on with k ih
    --> ih : ∀ m < k, m < dm c → ∀ l < m, B m l = 0
    intro hk l hl
    --> hl✝ : l✝ < dm c;  hk : k < dm c;  hl : l < k
    rw [←bw];simp only [t k,sub_mul,sum_sub_distrib,sum_mul]
    --> ⊢ ∑ x ∈ range (dm c), (if x = k then 1 else 0) * w l x - ∑ x ∈ range (dm c), ∑ i ∈ range k, w i k / B i i * TT i c x * w l x = 0
    rw [sum_comm];simp only [mul_assoc,←mul_sum,bw]
    --> ⊢ ∑ x ∈ range (dm c), (if x = k then 1 else 0) * w l x - ∑ x ∈ range k, w x k / B x x * B x l = 0
    rw [sum_eq_single_of_mem l (mem_range.2 hl) (fun j hj ne=>by
      --> j : ℕ;  hj : j ∈ range k;  ne : j ≠ l  ⊢ w j k / B j j * B j l = 0
      have hj:=mem_range.1 hj
      --> hj : j < k
      rcases lt_or_gt_of_ne ne with a|a
      --> a : j < l
      · rw [sy j l,ih l hl (by omega) j a,mul_zero]
      --> a : l < j
      · rw [ih j hj (by omega) l a,mul_zero]),div_mul_cancel₀ _ (show B l l≠0 from (N l (by omega)).ne')]
    --> ⊢ ∑ x ∈ range (dm c), (if x = k then 1 else 0) * w l x - w l k = 0
    simp [hk]
  refine (HI.bil _ h _ _).cg (fun _=>rfl) ?_
  --> ⊢ ∑ p ∈ range (dm c), ∑ q ∈ range (dm c), XX c k p * XX c l q * GG c p q = if k = l then 1 else 0
  trans B k l/(√(NN c k)*√(NN c l))
  --> ⊢ ∑ p ∈ range (dm c), ∑ q ∈ range (dm c), XX c k p * XX c l q * GG c p q = B k l / (√(NN c k) * √(NN c l))
  · simp only [B,XX,sum_div];congr! 2;/-> a✝¹ : x✝¹ ∈ range (dm c);  a✝ : x✝ ∈ range (dm c)  ⊢ TT k c x✝¹ / √(NN c k) * (TT l c x✝ / √(NN c l)) * GG c x✝¹ x✝ = TT k c x✝¹ * TT l c x✝ * GG c x✝¹ x✝ / (√(NN c k) * √(NN c l)) -/ ring
  --> ⊢ B k l / (√(NN c k) * √(NN c l)) = if k = l then 1 else 0
  rcases lt_trichotomy k l with a|rfl|a
  --> a : k < l
  · simp [sy k l,z l hl k a,a.ne]
  --> hl : k < dm c  ⊢ B k k / (√(NN c k) * √(NN c k)) = if k = k then 1 else 0
  · rw [mul_self_sqrt (N k hk).le,if_pos rfl];/-> ⊢ B k k / NN c k = 1 -/ exact div_self (N k hk).ne'
  --> a : l < k
  · simp [z k hk l a,a.ne']
end
lemma g0 {a:ℝ} (h:0<a):HI (fun x:ℝ=>exp (-a*x^2)) √(π/a):=⟨integrable_exp_neg_mul_sq h,integral_gaussian a⟩
lemma gax {a v:ℝ} (h:0<a) (A:Space) (d) {w:ℝ → ℝ} (k:HI (fun x=>w x*exp (-a*x^2)) (v*√(π/a))):HI (fun x:Space=>w (x d-A d)*ga a A x) (v*vol a):=by
  have H:=HI.pi (f:=fun i x=>(if i=d then w x else 1)*exp (-a*x^2)) (a:=fun i=>(if i=d then v else 1)*√(π/a)) fun i=>by split_ifs;/-> i : Fin 3;  h✝ : i = d  ⊢ HI (fun x => w x * rexp (-a * x ^ 2)) (v * √(π / a)) -/ exacts [k,(g0 h).mul 1]
  --> H : HI (fun x => ∏ i, (if i = d then w (x i) else 1) * rexp (-a * x i ^ 2)) (∏ i, (if i = d then v else 1) * √(π / a))
  have M:=PiLp.volume_preserving_ofLp (Fin 3)
  --> M : MeasurePreserving WithLp.ofLp volume volume
  have J:=HI.mk ((M.integrable_comp_of_integrable H.i).comp_sub_right A) ((integral_sub_right_eq_self _ A).trans ((M.integral_comp (MeasurableEquiv.toLp 2 _).symm.measurableEmbedding _).trans H.e))
  --> J : HI (fun t => ((fun x => ∏ i, (if i = d then w (x i) else 1) * rexp (-a * x i ^ 2)) ∘ WithLp.ofLp) (t - A)) (∏ i, (if i = d then v else 1) * √(π / a))
  refine J.cg (fun x=>?_) ?_ <;> simp only [Function.comp,prod_mul_distrib,ga,nsq,mul_sum,exp_sum,vol] <;> simp [div_pow]
lemma gai {a:ℝ} (h:0<a) (A):HI (ga a A) (vol a):=by simpa using gax h A 0 ((g0 h).mul 1)
lemma ga2 {a b:ℝ} (h:0<a+b) (A B):HI (fun x=>ga a A x*ga b B x) (ga (red a b) A B*vol (a+b)):=
  ((gai h _).mul _).cg (fun x=>(gam h A B x).symm) (by rw [gas])
lemma cell (r:ℕ → ℝ) (n:ℕ) {x} (a:r 0≤x) (b:x≤ r (n+1)):∃ j<n+1,r j≤x ∧ x≤ r (j+1):=by
  induction n with
  | zero => exact ⟨0,by simp,a,b⟩
  | succ n ih =>
    rcases le_total x (r (n+1)) with h|h
    · obtain ⟨j,k,l⟩:=ih h;exact ⟨j,by omega,l⟩
    · exact ⟨n+1,by simp,h,b⟩
def Ph (a:ℕ) (r:ℝ):=∑ k∈range 37,∑ i∈range (nn k),∑ j∈range 13,co a k i j*exp (-ex a k i j*r^2)
lemma tay (c b:ℝ) {d D:ℝ} (h:0≤d) (k:d≤D):∑ n∈range 8,c*(-b)^n/n.factorial*d^n-|c| *((|b| *D)^8*exp (|b| *D))≤c*exp (-b*d):=by
  have t (x:ℝ):‖exp x-∑ n∈range 8,x^n/n.factorial‖≤‖x‖^8*exp ‖x‖:=by exact_mod_cast Complex.norm_exp_sub_sum_le_norm_mul_exp x 8
  have:|c*(exp (-b*d)-∑ n∈range 8,(-b*d)^n/n.factorial)|≤|c| *((|b| *D)^8*exp (|b| *D)):=by
    rw [abs_mul];gcongr 1
    --> ⊢ |rexp (-b * d) - ∑ n ∈ range 8, (-b * d) ^ n / ↑n.factorial| ≤ (|b| * D) ^ 8 * rexp (|b| * D)
    refine (t _).trans ?_
    --> ⊢ ‖-b * d‖ ^ 8 * rexp ‖-b * d‖ ≤ (|b| * D) ^ 8 * rexp (|b| * D)
    rw [norm_eq_abs,abs_mul,abs_neg,abs_of_nonneg h];/-> ⊢ (|b| * d) ^ 8 * rexp (|b| * d) ≤ (|b| * D) ^ 8 * rexp (|b| * D) -/ gcongr
  have:=(abs_le.1 this).1
  --> this : -(|c| * ((|b| * D) ^ 8 * rexp (|b| * D))) ≤ c * (rexp (-b * d) - ∑ n ∈ range 8, (-b * d) ^ n / ↑n.factorial)
  simp only [sum_range_succ,sum_range_zero] at this ⊢
  --> this : … ≤ c * (rexp (-b * d) - (0 + (-b * d) ^ 0 / ↑(Nat.factorial 0) + (-b * d) ^ 1 / ↑(Nat.factorial 1) + (-b * d) ^ 2 / ↑(Nat.factorial 2) + (-b * d) ^ 3 / ↑(Nat.factorial 3) + (-b * d) ^ 4 / ↑(Nat.factorial 4) + (-b * d) ^ 5 / ↑(Nat.factorial 5) + (-b * d) ^ 6 / ↑(Nat.factorial 6) + (-b * d) ^ 7 / ↑(Nat.factorial 7)))
  --> ⊢ 0 + c * (-b) ^ 0 / ↑(Nat.factorial 0) * d ^ 0 + c * (-b) ^ 1 / ↑(Nat.factorial 1) * d ^ 1 + c * (-b) ^ 2 / ↑(Nat.factorial 2) * d ^ 2 + c * (-b) ^ 3 / ↑(Nat.factorial 3) * d ^ 3 + c * (-b) ^ 4 / ↑(Nat.factorial 4) * d ^ 4 + c * (-b) ^ 5 / ↑(Nat.factorial 5) * d ^ 5 + c * (-b) ^ 6 / ↑(Nat.factorial 6) * d ^ 6 + c * (-b) ^ 7 / ↑(Nat.factorial 7) * d ^ 7 - … ≤ c * rexp (-b * d)
  linear_combination this
lemma lowle (a) {x y r:ℝ} (h:0≤x) (k:x≤ r) (l:r≤y):low a x y≤Ph a r:=by
  have d0:0≤ r^2-x^2:=by nlinarith
  have d1:r^2-x^2≤y^2-x^2:=by nlinarith
  have A:mom a (x^2) 0-∑ n∈range 7,|mom a (x^2) (n+1)| *(y^2-x^2)^(n+1)≤∑ n∈range 8,mom a (x^2) n*(r^2-x^2)^n:=by
    rw [sum_range_succ' _ 7,pow_zero,mul_one,sub_eq_neg_add (mom _ _ _),←sum_neg_distrib]
    --> ⊢ ∑ x_1 ∈ range 7, -(|mom a (x ^ 2) (x_1 + 1)| * (y ^ 2 - x ^ 2) ^ (x_1 + 1)) + mom a (x ^ 2) 0 ≤ ∑ k ∈ range 7, mom a (x ^ 2) (k + 1) * (r ^ 2 - x ^ 2) ^ (k + 1) + mom a (x ^ 2) 0
    gcongr 2 with n
    --> n : ℕ;  a✝ : n ∈ range 7
    --> ⊢ -(|mom a (x ^ 2) (n + 1)| * (y ^ 2 - x ^ 2) ^ (n + 1)) ≤ mom a (x ^ 2) (n + 1) * (r ^ 2 - x ^ 2) ^ (n + 1)
    grw [←d1];rw [←neg_mul];gcongr;/-> ⊢ -|mom a (x ^ 2) (n + 1)| ≤ mom a (x ^ 2) (n + 1) -/ exact neg_abs_le _
  refine (sub_le_sub_right A _).trans ?_
  --> ⊢ ∑ n ∈ range 8, mom a (x ^ 2) n * (r ^ 2 - x ^ 2) ^ n - ∑ k ∈ range 37, ∑ i ∈ range (nn k), ∑ j ∈ range 13, |co a k i j * rexp (-ex a k i j * x ^ 2)| * ((|ex a k i j| * (y ^ 2 - x ^ 2)) ^ 8 * rexp (|ex a k i j| * (y ^ 2 - x ^ 2))) ≤ Ph a r
  simp only [mom,sum_div,sum_mul,Ph]
  --> ⊢ ∑ x_1 ∈ range 8, ∑ x_2 ∈ range 37, ∑ x_3 ∈ range (nn x_2), ∑ i ∈ range 13, co a x_2 x_3 i * rexp (-ex a x_2 x_3 i * x ^ 2) * (-ex a x_2 x_3 i) ^ x_1 / ↑x_1.factorial * (r ^ 2 - x ^ 2) ^ x_1 - … ≤ ∑ k ∈ range 37, ∑ i ∈ range (nn k), ∑ j ∈ range 13, co a k i j * rexp (-ex a k i j * r ^ 2)
  iterate 3 (rw [sum_comm,←sum_sub_distrib];refine sum_le_sum fun _ _=>?_)
  --> x✝⁴ : x✝⁵ ∈ range 37;  x✝² : x✝³ ∈ range (nn x✝⁵);  x✝ : x✝¹ ∈ range 13
  --> ⊢ ∑ x_1 ∈ range 8, co a x✝⁵ x✝³ x✝¹ * rexp (-ex a x✝⁵ x✝³ x✝¹ * x ^ 2) * (-ex a x✝⁵ x✝³ x✝¹) ^ x_1 / ↑x_1.factorial * (r ^ 2 - x ^ 2) ^ x_1 - |co a x✝⁵ x✝³ x✝¹ * rexp (-ex a x✝⁵ x✝³ x✝¹ * x ^ 2)| * ((|ex a x✝⁵ x✝³ x✝¹| * (y ^ 2 - x ^ 2)) ^ 8 * rexp (|ex a x✝⁵ x✝³ x✝¹| * (y ^ 2 - x ^ 2))) ≤ co a x✝⁵ x✝³ x✝¹ * rexp (-ex a x✝⁵ x✝³ x✝¹ * r ^ 2)
  refine (tay _ _ d0 d1).trans_eq ?_
  --> ⊢ … * rexp (-ex a x✝⁵ x✝³ x✝¹ * (r ^ 2 - x ^ 2)) = …
  rw [mul_assoc,←exp_add];congr 2;/-> ⊢ -ex a x✝⁵ x✝³ x✝¹ * x ^ 2 + -ex a x✝⁵ x✝³ x✝¹ * (r ^ 2 - x ^ 2) = -ex a x✝⁵ x✝³ x✝¹ * r ^ 2 -/ ring
def Nu (a:ℕ):Space:=.toLp 2 fun d=>nc a d
lemma nud:‖Nu 1-Nu 0‖=4.228:=by
  rw [←sq_eq_sq₀ (norm_nonneg _) (by norm_num),nsq];/-> ⊢ ∑ d, (Nu 1 - Nu 0).ofLp d ^ 2 = 4.228 ^ 2 -/ norm_num [Fin.sum_univ_three,Nu,nc]
lemma tri (x):4.228≤‖x-Nu 0‖+‖x-Nu 1‖:=by
  have:=dist_triangle_left (Nu 1) (Nu 0) x
  --> this : dist (Nu 1) (Nu 0) ≤ dist x (Nu 1) + dist x (Nu 0)
  simp only [dist_eq_norm,nud] at this;/-> this : 4.228 ≤ ‖x - Nu 1‖ + ‖x - Nu 0‖ -/ linarith
def Th (a k:ℕ) (z:Space):=∑ i∈range (nn k),th k i*ga (i*aa a k) (Nu a) z
def Mf (a k:ℕ) (z:Space):=∑ j∈range 12,mc a k j*ga (me k j) (Nu a) z
def ph (a k:ℕ) (x:Space):=∑ i∈range (nn k),∑ j∈range 13,co a k i j*ga (ex a k i j) (Nu a) x
lemma bern {y:ℝ} (h:0≤y) (k:y≤1):let s:=∑ i∈range 33,bc i*y^i;0≤ s ∧ s≤1 ∧ s≤906192*y^6:=by
  intro s
  --> s : ℝ  ⊢ 0 ≤ s ∧ s ≤ 1 ∧ s ≤ 906192 * y ^ 6
  have k:=sub_nonneg.2 k
  --> k : 0 ≤ 1 - y
  have e:s=∑ i∈range 27,(Nat.choose 32 (i+6):ℝ)*y^(i+6)*(1-y)^(26-i) ∧ s=1-∑ i∈range 6,(Nat.choose 32 i:ℝ)*y^i*(1-y)^(32-i) ∧ 906192*y^6=∑ i∈range 27,((906192*Nat.choose 26 i:ℕ):ℝ)*y^(i+6)*(1-y)^(26-i):=by
    simp only [s,sum_range_succ,bc,Nat.choose_eq_descFactorial_div_factorial]
    norm_num [Nat.factorial,Nat.descFactorial]
    refine ⟨?_,?_,?_⟩ <;> ring
  refine ⟨by rw [e.1];positivity,by rw [e.2.1];exact sub_le_self _ (by positivity),?_⟩
  --> ⊢ s ≤ 906192 * y ^ 6
  rw [e.1,e.2.2];gcongr with i hi
  --> i : ℕ;  hi : i ∈ range 27  ⊢ Nat.choose 32 (i + 6) ≤ 906192 * Nat.choose 26 i
  simp only [Nat.choose_eq_descFactorial_div_factorial];revert i;/-> ⊢ ∀ i ∈ range 27, Nat.descFactorial 32 (i + 6) / (i + 6).factorial ≤ 906192 * (Nat.descFactorial 26 i / i.factorial) -/ decide +kernel
lemma pairs {n} (g:Fin n → Fin n → ℝ) (h:∀ i j,g i j=g j i):∑ i,∑ j,g i j=2*∑ i,∑ j∈Iio i,g i j+∑ i,g i i:=by
  have e i j:g i j=(if j< i then g i j else 0)+(if i<j then g j i else 0)+(if i=j then g i j else 0):=by grind
  rw [sum_congr rfl fun i _=>sum_congr rfl fun j _=>e i j]
  simp only [sum_add_distrib];rw [sum_comm (f:=fun i j=>if i<j then g j i else 0)]
  simp only [sum_ite_eq,mem_univ,if_true];simp [←sum_filter,filter_gt_eq_Iio,two_mul]
lemma chan (H:Facts) (k) (hk:k<37) (x:Fin 41 → Space):∑ i,ph 0 k (x i)+∑ i,ph 1 k (x i)-ww k*(DD 0 k+DD 1 k+DX k-41*(if k<30 then vol (tt k+tt k)/2 else 0))≤∑ i,∑ j∈Iio i,ww k*(ga (red (tt k) (tt k)) (x i) (x j)*vol (tt k+tt k)):=by
  obtain ⟨t,w,s,m,A⟩:=H.1 k hk
  --> t : 0 < tt k;  w : 0 ≤ ww k;  s : 0 ≤ sc k;  m : ∀ j < 12, 0 < me k j;  A : ∀ a < 2, 0 < aa a k
  have p a (ha:a<2) y:HI (fun z=>ww k*Th a k z*(Mf a k z*ga (tt k) y z-ga (tt k) y z*ga (tt k) y z/2)) (ph a k y):=by
    have:=A a ha
    --> this : 0 < aa a k
    simp only [Th,mul_sum,sum_mul]
    --> ⊢ HI (fun z => ∑ i ∈ range (nn k), ww k * (th k i * ga (↑i * aa a k) (Nu a) z) * …) (ph a k y)
    refine HI.sum _ fun i _=>?_
    --> i : ℕ;  x✝ : i ∈ range (nn k)
    --> ⊢ HI (fun z => …) (∑ j ∈ range 13, co a k i j * ga (ex a k i j) (Nu a) y)
    refine (((HI.sum (range 12) fun j hj=>(ga2 (a:=i*aa a k+me k j) (b:=tt k) (by have:=m j (mem_range.1 hj);positivity) (Nu a) y).mul (mc a k j)).sub ((ga2 (a:=i*aa a k) (b:=tt k+tt k) (by positivity) (Nu a) y).div 2)).mul (ww k*th k i)).cg (fun z=>?_) ?_
    --> z : Space
    --> ⊢ ww k * th k i * (∑ i_1 ∈ range 12, mc a k i_1 * (ga (↑i * aa a k + me k i_1) (Nu a) z * ga (tt k) y z) - ga (↑i * aa a k) (Nu a) z * ga (tt k + tt k) y z / 2) = …
    · simp only [←gaa,Mf,sum_range_succ,sum_range_zero];ring
    --> ⊢ ww k * th k i * (∑ i_1 ∈ range 12, mc a k i_1 * (ga (red (↑i * aa a k + me k i_1) (tt k)) (Nu a) y * vol (↑i * aa a k + me k i_1 + tt k)) - ga (red (↑i * aa a k) (tt k + tt k)) (Nu a) y * vol (↑i * aa a k + (tt k + tt k)) / 2) = ∑ j ∈ range 13, …
    · simp [sum_range_succ,co,ex];ring
  have d a (ha:a<2):HI (fun z=>Th a k z*(Mf a k z*Mf a k z)/2) (DD a k):=by
    have:=A a ha
    --> this : 0 < aa a k
    refine ((HI.sum (range (nn k)) fun i _=>(HI.sum (range 12) fun j hj=>HI.sum (range 12) fun l hl=>(gai (a:=i*aa a k+me k j+me k l) (by have:=m j (mem_range.1 hj);have:=m l (mem_range.1 hl);positivity) (Nu a)).mul (mc a k j*mc a k l)).mul (th k i)).div 2).cg (fun z=>?_) rfl
    --> z : Space
    --> ⊢ (∑ i ∈ range (nn k), th k i * ∑ i_1 ∈ range 12, ∑ i_2 ∈ range 12, mc a k i_1 * mc a k i_2 * ga (↑i * aa a k + me k i_1 + me k i_2) (Nu a) z) / 2 = …
    rw [Mf,sum_mul_sum,Th,sum_mul];simp only [mul_sum,←gaa];congr! 4;/-> a✝² : x✝² ∈ range (nn k);  a✝¹ : x✝¹ ∈ range 12;  a✝ : x✝ ∈ range 12  ⊢ th k x✝² * (mc a k x✝¹ * mc a k x✝ * (ga (↑x✝² * aa a k) (Nu a) z * ga (me k x✝¹) (Nu a) z * ga (me k x✝) (Nu a) z)) = th k x✝² * ga (↑x✝² * aa a k) (Nu a) z * (mc a k x✝¹ * ga (me k x✝¹) (Nu a) z * (mc a k x✝ * ga (me k x✝) (Nu a) z)) -/ ring
  have c:HI (fun z=>if k<30 then Mf 0 k z*Mf 1 k z-(∑ i,ga (tt k) (x i) z*ga (tt k) (x i) z)/2 else 0) (DX k-41*(if k<30 then vol (tt k+tt k)/2 else 0)):=by
    unfold DX;split_ifs
    --> h✝ : k < 30
    --> ⊢ HI (fun z => …) (∑ j ∈ range 12, ∑ l ∈ range 12, mc 0 k j * mc 1 k l * (rexp (-red (me k j) (me k l) * 4.228 ^ 2) * vol (me k j + me k l)) - 41 * (vol (tt k + tt k) / 2))
    · refine ((HI.sum (range 12) fun j hj=>HI.sum (range 12) fun l hl=>(ga2 (add_pos (m j (mem_range.1 hj)) (m l (mem_range.1 hl))) (Nu 0) (Nu 1)).mul (mc 0 k j*mc 1 k l)).cg (fun z=>?_) (by simp only [ga,nud])).sub (((HI.sum univ fun i _=>gai (add_pos t t) (x i)).div 2).cg (by simp [gaa]) (by simp;/-> ⊢ 41 * vol (tt k + tt k) / 2 = 41 * (vol (tt k + tt k) / 2) -/ ring))
      --> z : Space
      --> ⊢ ∑ i ∈ range 12, ∑ i_1 ∈ range 12, mc 0 k i * mc 1 k i_1 * (ga (me k i) (Nu 0) z * ga (me k i_1) (Nu 1) z) = Mf 0 k z * Mf 1 k z
      rw [Mf,Mf,sum_mul_sum];congr! 2;/-> a✝¹ : x✝¹ ∈ range 12;  a✝ : x✝ ∈ range 12  ⊢ mc 0 k x✝¹ * mc 1 k x✝ * (ga (me k x✝¹) (Nu 0) z * ga (me k x✝) (Nu 1) z) = mc 0 k x✝¹ * ga (me k x✝¹) (Nu 0) z * (mc 1 k x✝ * ga (me k x✝) (Nu 1) z) -/ ring
    --> h✝ : ¬k < 30  ⊢ HI (fun z => 0) (0 - 41 * 0)
    · constructor <;> simp
  have e a ha:=(HI.sum univ fun i _=>p a ha (x i)).sub ((d a ha).mul (ww k))
  --> e : ∀ a < 2, HI (fun x_1 => ∑ i, ww k * Th a k x_1 * (Mf a k x_1 * ga (tt k) (x i) x_1 - ga (tt k) (x i) x_1 * ga (tt k) (x i) x_1 / 2) - ww k * (Th a k x_1 * (Mf a k x_1 * Mf a k x_1) / 2)) (∑ i, ph a k (x i) - ww k * DD a k)
  refine le_trans (by linarith) ((((e 0 (by simp)).add (e 1 (by simp))).sub (c.mul (ww k))).le (HI.sum univ fun i _=>HI.sum (Iio i) fun j _=>(ga2 (add_pos t t) (x i) (x j)).mul (ww k)) fun z=>?_)
  --> z : Space  ⊢ (long)
  have P:=pairs (fun i j=>ga (tt k) (x i) z*ga (tt k) (x j) z) fun _ _=>mul_comm _ _
  --> P : ∑ i, ∑ j, ga (tt k) (x i) z * ga (tt k) (x j) z = 2 * ∑ i, ∑ j < i, ga (tt k) (x i) z * ga (tt k) (x j) z + ∑ i, ga (tt k) (x i) z * ga (tt k) (x i) z
  --> ⊢ (long)
  have P0:0≤∑ i,∑ j∈Iio i,ga (tt k) (x i) z*ga (tt k) (x j) z:=sum_nonneg fun _ _=>sum_nonneg fun _ _=>(mul_pos (gap ..) (gap ..)).le
  simp only [←mul_sum,←sum_mul,sum_sub_distrib,←sum_div] at P P0 ⊢
  --> P : (∑ i, ga (tt k) (x i) z) * ∑ i, ga (tt k) (x i) z = 2 * ∑ x_1, ga (tt k) (x x_1) z * ∑ i < x_1, ga (tt k) (x i) z + …
  --> P0 : 0 ≤ ∑ x_1, ga (tt k) (x x_1) z * ∑ i < x_1, ga (tt k) (x i) z  ⊢ (long)
  generalize ∑ i,ga (tt k) (x i) z*∑ j∈Iio i,ga (tt k) (x j) z=W at *
  --> W : ℝ
  --> P : (∑ i, ga (tt k) (x i) z) * ∑ i, ga (tt k) (x i) z = 2 * W + ∑ i, ga (tt k) (x i) z * ga (tt k) (x i) z
  --> P0 : 0 ≤ W  ⊢ (long)
  generalize ∑ i,ga (tt k) (x i) z*ga (tt k) (x i) z=Q at *
  --> Q : ℝ;  P : (∑ i, ga (tt k) (x i) z) * ∑ i, ga (tt k) (x i) z = 2 * W + Q
  --> ⊢ (ww k * Th 0 k z * (Mf 0 k z * ∑ i, ga (tt k) (x i) z - Q / 2) - ww k * (Th 0 k z * (Mf 0 k z * Mf 0 k z) / 2) + (ww k * Th 1 k z * (Mf 1 k z * ∑ i, ga (tt k) (x i) z - Q / 2) - ww k * (Th 1 k z * (Mf 1 k z * Mf 1 k z) / 2)) - ww k * if k < 30 then Mf 0 k z * Mf 1 k z - Q / 2 else 0) ≤ ww k * W
  generalize ∑ i,ga (tt k) (x i) z=S at *
  --> S : ℝ;  P : S * S = 2 * W + Q
  --> ⊢ (ww k * Th 0 k z * (Mf 0 k z * S - Q / 2) - … + (ww k * Th 1 k z * (Mf 1 k z * S - Q / 2) - …) - …) ≤ ww k * W
  obtain rfl:Q=S*S-2*W:=by linarith
  --> ⊢ (ww k * Th 0 k z * (Mf 0 k z * S - (S * S - 2 * W) / 2) - … + (ww k * Th 1 k z * (Mf 1 k z * S - (S * S - 2 * W) / 2) - …) - ww k * if k < 30 then Mf 0 k z * Mf 1 k z - (S * S - 2 * W) / 2 else 0) ≤ ww k * W
  split_ifs with h
  --> h : k < 30  ⊢ … - ww k * (Mf 0 k z * Mf 1 k z - (S * S - 2 * W) / 2) ≤ ww k * W
  · have e a:Th a k z=1:=by simp [Th,nn,th,h,ga]
    rw [e,e];/-> ⊢ ww k * 1 * … - ww k * (1 * (Mf 0 k z * Mf 0 k z) / 2) + (ww k * 1 * … - ww k * (1 * (Mf 1 k z * Mf 1 k z) / 2)) - … ≤ ww k * W -/ linarith [mul_nonneg w (sq_nonneg (S-Mf 0 k z-Mf 1 k z))]
  --> h : ¬k < 30  ⊢ … - ww k * 0 ≤ ww k * W
  have B a (ha:a<2):0≤Th a k z ∧ Th a k z≤ sc k ∧ (R a≤‖z-Nu a‖ → Th a k z≤1-sc k):=by
    have aa0:=A a ha
    --> aa0 : 0 < aa a k
    obtain ⟨b0,b1,b2⟩:=bern (gap _ _ _).le (ga1 aa0.le (Nu a) z)
    --> b0 : 0 ≤ ∑ i ∈ range 33, bc i * ga (aa a k) (Nu a) z ^ i
    --> b1 : ∑ i ∈ range 33, bc i * ga (aa a k) (Nu a) z ^ i ≤ 1
    --> b2 : ∑ i ∈ range 33, bc i * ga (aa a k) (Nu a) z ^ i ≤ 906192 * ga (aa a k) (Nu a) z ^ 6
    have e:Th a k z=sc k*∑ i∈range 33,bc i*ga (aa a k) (Nu a) z^i:=by
      simp only [Th,nn,th,h,if_false,mul_sum,ga,←exp_nat_mul];congr! 1;/-> a✝ : x✝ ∈ range 33  ⊢ sc k * bc x✝ * rexp (-(↑x✝ * aa a k) * ‖z - Nu a‖ ^ 2) = sc k * (bc x✝ * rexp (↑x✝ * (-aa a k * ‖z - Nu a‖ ^ 2))) -/ ring_nf
    rw [e];refine ⟨mul_nonneg s b0,mul_le_of_le_one_right s b1,fun r=>?_⟩
    --> r : R a ≤ ‖z - Nu a‖  ⊢ sc k * ∑ i ∈ range 33, bc i * ga (aa a k) (Nu a) z ^ i ≤ 1 - sc k
    have r0:0≤R a:=by unfold R;/-> ⊢ 0 ≤ if a = 0 then 2.2 else 2.028 -/ split_ifs <;> norm_num
    have l:ga (aa a k) (Nu a) z^6≤exp (-aa a k*R a^2)^6:=by simp only [ga,neg_mul];/-> ⊢ rexp (-(aa a k * ‖z - Nu a‖ ^ 2)) ^ 6 ≤ rexp (-(aa a k * R a ^ 2)) ^ 6 -/ gcongr
    grw [b2,l];/-> ⊢ sc k * (906192 * rexp (-aa a k * R a ^ 2) ^ 6) ≤ 1 - sc k -/ linarith [(H.2.1 k hk a ha).resolve_left h]
  obtain ⟨a0,a1,a2⟩:=B 0 (by simp)
  --> a0 : 0 ≤ Th 0 k z;  a1 : Th 0 k z ≤ sc k;  a2 : R 0 ≤ ‖z - Nu 0‖ → Th 0 k z ≤ 1 - sc k
  obtain ⟨b0,b1,b2⟩:=B 1 (by simp)
  --> b0 : 0 ≤ Th 1 k z;  b1 : Th 1 k z ≤ sc k;  b2 : R 1 ≤ ‖z - Nu 1‖ → Th 1 k z ≤ 1 - sc k
  have u:0≤1-Th 0 k z-Th 1 k z:=by
    rcases le_total 2.2 ‖z-Nu 0‖ with r|r
    --> r : 2.2 ≤ ‖z - Nu 0‖
    · linarith [a2 r]
    --> r : ‖z - Nu 0‖ ≤ 2.2
    · linarith [b2 (by change 2.028≤_;/-> ⊢ 2.028 ≤ ‖z - Nu 1‖ -/ linarith [tri z])]
  have:0≤ww k*((1-Th 0 k z-Th 1 k z)*W+Th 0 k z*(S-Mf 0 k z)^2/2+Th 1 k z*(S-Mf 1 k z)^2/2):=by positivity
  linarith
lemma onsager (H:Facts) (x:Fin 41 → Space) (h:∀ i j,i≠j → x i≠x j) (b:∀ i,‖x i‖≤7):∑ i,Ph 0 ‖x i-Nu 0‖+∑ i,Ph 1 ‖x i-Nu 1‖-DT≤∑ i,∑ j∈Iio i,1/‖x i-x j‖:=by
  refine le_trans (le_of_eq ?_) ((sum_le_sum fun k hk=>chan H k (mem_range.1 hk) x).trans ?_)
  --> ⊢ … = ∑ i ∈ range 37, (∑ i_1, ph 0 i (x i_1) + ∑ i_1, ph 1 i (x i_1) - ww i * (DD 0 i + DD 1 i + DX i - 41 * if i < 30 then vol (tt i + tt i) / 2 else 0))
  · rw [sum_sub_distrib,sum_add_distrib,sum_comm (s:=range 37),sum_comm (s:=range 37)];/-> ⊢ … = ∑ y, ∑ x_1 ∈ range 37, ph 0 x_1 (x y) + ∑ y, ∑ x_1 ∈ range 37, ph 1 x_1 (x y) - ∑ x ∈ range 37, ww x * (DD 0 x + DD 1 x + DX x - 41 * if x < 30 then vol (tt x + tt x) / 2 else 0) -/ rfl
  --> ⊢ ∑ i ∈ range 37, ∑ i_1, ∑ j < i_1, ww i * (ga (red (tt i) (tt i)) (x i_1) (x j) * vol (tt i + tt i)) ≤ ∑ i, ∑ j < i, 1 / ‖x i - x j‖
  rw [sum_comm];refine sum_le_sum fun i _=>?_
  --> i : Fin 41;  x✝ : i ∈ univ
  --> ⊢ ∑ x_1 ∈ range 37, ∑ j < i, ww x_1 * (ga (red (tt x_1) (tt x_1)) (x i) (x j) * vol (tt x_1 + tt x_1)) ≤ ∑ j < i, 1 / ‖x i - x j‖
  rw [sum_comm];refine sum_le_sum fun j hj=>?_
  --> j : Fin 41;  hj : j ∈ Iio i
  --> ⊢ ∑ x_1 ∈ range 37, ww x_1 * (ga (red (tt x_1) (tt x_1)) (x i) (x j) * vol (tt x_1 + tt x_1)) ≤ 1 / ‖x i - x j‖
  obtain ⟨m,hm,l,u⟩:=cell rk 399999 (x:=‖x i-x j‖) (by simp [rk]) (by norm_num [rk];/-> ⊢ ‖x i - x j‖ ≤ 15 -/ linarith [b i,b j,norm_sub_le (x i) (x j)])
  --> m : ℕ;  hm : m < 399999 + 1;  l : rk m ≤ ‖x i - x j‖;  u : ‖x i - x j‖ ≤ rk (m + 1)
  have p:0<‖x i-x j‖:=norm_sub_pos_iff.2 (h i j (mem_Iio.1 hj).ne')
  refine le_trans ?_ (((le_div_iff₀' (p.trans_le u)).2 (H.2.2.1 m hm)).trans (one_div_le_one_div_of_le p u))
  --> ⊢ … ≤ ∑ k ∈ range 37, ww k * (rexp (-red (tt k) (tt k) * rk m ^ 2) * vol (tt k + tt k))
  refine sum_le_sum fun k hk=>?_
  --> k : ℕ;  hk : k ∈ range 37  ⊢ ww k * (ga (red (tt k) (tt k)) (x i) (x j) * vol (tt k + tt k)) ≤ …
  obtain ⟨t,w,_⟩:=H.1 k (mem_range.1 hk)
  --> t : 0 < tt k;  w : 0 ≤ ww k;  right✝ : 0 ≤ sc k ∧ (∀ j < 12, 0 < me k j) ∧ ∀ a < 2, 0 < aa a k
  have:0≤ rk m:=by unfold rk;/-> ⊢ 0 ≤ 15 * (↑m / 400000) ^ 3 -/ positivity
  rw [gas];simp only [ga,vol,red,neg_mul];/-> ⊢ ww k * (rexp (-(tt k * tt k / (tt k + tt k) * ‖x i - x j‖ ^ 2)) * √(π / (tt k + tt k)) ^ 3) ≤ ww k * (rexp (-(tt k * tt k / (tt k + tt k) * rk m ^ 2)) * √(π / (tt k + tt k)) ^ 3) -/ gcongr
end
noncomputable section
open MeasureTheory Finset Real
open scoped RealInnerProductSpace
abbrev Sp:=Metric.sphere (0:Space) 1
instance spm:MeasureSpace Sp:=⟨volume.toSphere⟩
instance spf:IsFiniteMeasure (volume:Measure Sp):=inferInstanceAs (IsFiniteMeasure (Measure.toSphere _))
lemma sint {f:Sp → ℝ} (h:Continuous f):Integrable f:=h.integrable_of_hasCompactSupport (.of_compactSpace f)
lemma rint (f:ℝ → ℝ):∫ r,f r.1 ∂Measure.volumeIoiPow 2=∫ r in Set.Ioi 0,r^2*f r := …  -- left out, as it's much like another proof
lemma pol0:MeasurePreserving (fun z:Sp×Set.Ioi (0:ℝ)=>z.2.1•z.1.1) (volume.prod (Measure.volumeIoiPow 2)) volume ∧ MeasurableEmbedding (fun z:Sp×Set.Ioi (0:ℝ)=>z.2.1•z.1.1):=by
  have a:=MeasurePreserving.symm (homeomorphUnitSphereProd Space).toMeasurableEquiv (volume:Measure Space).measurePreserving_homeomorphUnitSphereProd
  --> a : MeasurePreserving (⇑(homeomorphUnitSphereProd Space).toMeasurableEquiv.symm) (volume.toSphere.prod (Measure.volumeIoiPow (Module.finrank ℝ Space - 1))) (Measure.comap Subtype.val volume)
  have s:=(measurableSet_singleton (0:Space)).compl
  --> s : MeasurableSet {0}ᶜ
  have b:=(measurePreserving_subtype_coe (μa:=volume) s).comp a
  --> b : MeasurePreserving (Subtype.val ∘ ⇑(homeomorphUnitSphereProd Space).toMeasurableEquiv.symm) (volume.toSphere.prod (Measure.volumeIoiPow (Module.finrank ℝ Space - 1))) (volume.restrict {0}ᶜ)
  rw [restrict_compl_singleton,finrank_euclideanSpace_fin] at b
  --> b : MeasurePreserving … (volume.toSphere.prod (Measure.volumeIoiPow (3 - 1))) volume
  exact ⟨b,(MeasurableEmbedding.subtype_coe s).comp (homeomorphUnitSphereProd Space).symm.measurableEmbedding⟩
lemma polar {f:Space → ℝ} (h:Integrable f):∫ x,f x=∫ r in Set.Ioi (0:ℝ),r^2*∫ w:Sp,f (r•w.1):=by
  rw [←pol0.1.integral_comp pol0.2,←rint]
  --> ⊢ ∫ (x : ↑Sp × ↑(Set.Ioi 0)), f (↑x.2 • ↑x.1) ∂volume.prod (Measure.volumeIoiPow 2) = ∫ (r : ↑(Set.Ioi 0)), ∫ (w : ↑Sp), f (↑r • ↑w) ∂Measure.volumeIoiPow 2
  exact integral_prod_symm _ (pol0.1.integrable_comp_of_integrable h)
lemma nrw {r:ℝ} (h:0<r) (w:Sp):‖r•w.1‖=r:=by simp [norm_smul,h.le]
lemma polp (u:ℝ → ℝ) (f:Space → ℝ):∫ x:Space,f (‖x‖⁻¹•x)*u ‖x‖=(∫ w:Sp,f w)*∫ r in Set.Ioi 0,r^2*u r:=by
  rw [←pol0.1.integral_comp pol0.2,←rint,←integral_prod_mul]
  --> ⊢ ∫ (x : ↑Sp × ↑(Set.Ioi 0)), f (‖↑x.2 • ↑x.1‖⁻¹ • ↑x.2 • ↑x.1) * u ‖↑x.2 • ↑x.1‖ ∂volume.prod (Measure.volumeIoiPow 2) = ∫ (z : ↑Sp × ↑(Set.Ioi 0)), f ↑z.1 * u ↑z.2 ∂volume.prod (Measure.volumeIoiPow 2)
  congr 1;ext z;/-> z : ↑Sp × ↑(Set.Ioi 0)  ⊢ f (‖↑z.2 • ↑z.1‖⁻¹ • ↑z.2 • ↑z.1) * u ‖↑z.2 • ↑z.1‖ = f ↑z.1 * u ↑z.2 -/ rw [nrw z.2.2,inv_smul_smul₀ (ne_of_gt z.2.2)]
lemma rotinv (e:Space ≃ₗᵢ[ℝ] Space) (f:Space → ℝ):∫ w:Sp,f (e w)=∫ w:Sp,f w := …  -- left out, as it's proved elsewhere
@[fun_prop] lemma scont {F:ℝ → Sp → ℝ} (h:Continuous fun z:ℝ×Sp=>F z.1 z.2):Continuous fun r=>∫ w,F r w:=by
  simpa using continuous_parametric_integral_of_continuous (μ:=volume) (f:=F) h isCompact_univ
lemma sder {F G:ℝ → Sp → ℝ} (d:∀ r w,HasDerivAt (F · w) (G r w) r) (h:∀ r,Continuous (F r)) (k:Continuous fun z:ℝ×Sp=>G z.1 z.2) (r):HasDerivAt (fun r=>∫ w,F r w) (∫ w,G r w) r:=by
  obtain ⟨C,c⟩:=((isCompact_closedBall r 1).prod isCompact_univ).exists_bound_of_continuousOn k.continuousOn
  --> C : ℝ;  c : ∀ x ∈ Metric.closedBall r 1 ×ˢ Set.univ, ‖G x.1 x.2‖ ≤ C
  exact (hasDerivAt_integral_of_dominated_loc_of_deriv_le (F':=G) (bound:=fun _=>C) (Metric.closedBall_mem_nhds r one_pos) (.of_forall fun r=>(sint (h r)).1) (sint (h r)) (k.comp (Continuous.prodMk_right r)).aestronglyMeasurable (.of_forall fun w x hx=>c (x,w) ⟨hx,trivial⟩) (integrable_const _) (.of_forall fun w x _=>d x w)).2
def vf (d:Fin 3) (x:Space):Space:=x (d+1)•ev (d+2)-x (d+2)•ev (d+1)
def Lz (d:Fin 3) (f:Space → ℝ) (x:Space):=fderiv ℝ f x (vf d x)
lemma Lzc {f} (h:ContDiff ℝ 1 f) (d):Continuous (Lz d f):=(h.continuous_fderiv one_ne_zero).clm_apply (by unfold vf;fun_prop)
lemma Lz0 {f} (h:ContDiff ℝ 1 f) (d):∫ w:Sp,Lz d f w=0:=by
  let r (t:ℝ) (x:Space):=x d•ev d+(cos t•(x-x d•ev d)+sin t•vf d x)
  have e t:∫ w:Sp,f (r t w)=∫ w:Sp,f w:=rotinv (LinearIsometry.toLinearIsometryEquiv ⟨⟨⟨r t,fun x y=>by simp [r,vf];module⟩,fun c x=>by simp [r,vf];module⟩,fun x=>by
    --> t : ℝ;  x : Space  ⊢ ‖{ toFun := r t, map_add' := ⋯, map_smul' := ⋯ } x‖ = ‖x‖
    rw [←sq_eq_sq₀ (norm_nonneg _) (norm_nonneg _),nsq,nsq]
    --> ⊢ ∑ d_1, ({ toFun := r t, map_add' := ⋯, map_smul' := ⋯ } x).ofLp d_1 ^ 2 = ∑ d, x.ofLp d ^ 2
    have:=sin_sq_add_cos_sq t
    --> this : sin t ^ 2 + cos t ^ 2 = 1
    fin_cases d <;> simp [r,vf,ev,Fin.sum_univ_three] <;> grind⟩ rfl) f
  have c:=h.continuous_fderiv one_ne_zero
  --> c : Continuous (fderiv ℝ f)
  have c0:=h.continuous
  --> c0 : Continuous f
  have D:=sder (F:=fun t w=>f (r t w)) (G:=fun t w=>fderiv ℝ f (r t w) (-sin t•(w.1-w.1 d•ev d)+cos t•vf d w)) (fun t w=>(h.differentiable one_ne_zero _).hasFDerivAt.comp_hasDerivAt t ((((hasDerivAt_cos t).smul_const _).add ((hasDerivAt_sin t).smul_const _)).const_add _)) (by simp only [r,vf];fun_prop) (by simp only [r,vf];fun_prop) 0
  --> D : HasDerivAt (fun r_1 => ∫ (w : ↑Sp), f (r r_1 ↑w)) (∫ (w : ↑Sp), (fderiv ℝ f (r 0 ↑w)) (-sin 0 • (↑w - (↑w).ofLp d • ev d) + cos 0 • vf d ↑w)) 0
  simp only [e] at D
  --> D : HasDerivAt (fun r => ∫ (w : ↑Sp), f ↑w) … 0
  simpa [r,Lz] using D.unique (hasDerivAt_const _ _)
def C1:Submodule ℝ (Space → ℝ) where
  carrier:={f|ContDiff ℝ 1 f}
  add_mem' a b:=by simp only [Set.mem_setOf_eq] at *;exact a.add b
  zero_mem':=by simp only [Set.mem_setOf_eq];exact contDiff_const
  smul_mem' c _ h:=by simp only [Set.mem_setOf_eq] at *;exact h.const_smul c
lemma c1d (f:C1):ContDiff ℝ 1 f.1:=f.2
abbrev HS:=Lp ℝ 2 (volume:Measure Sp)
def cl:C(Sp,ℝ) →L[ℝ] HS:=ContinuousMap.toLp 2 volume ℝ
lemma cli (f g):⟪cl f,cl g⟫=∫ w,f w*g w:=by simp [cl,ContinuousMap.inner_toLp,mul_comm]
def J0:C1 →ₗ[ℝ] C(Sp,ℝ):=⟨⟨fun f=>⟨fun w=>f.1 w,(c1d f).continuous.comp continuous_subtype_val⟩,fun _ _=>rfl⟩,fun _ _=>rfl⟩
def JJ:=cl.toLinearMap.comp J0
def KK (d:Fin 3):C1 →ₗ[ℝ] HS:=cl.toLinearMap ∘ₗ ⟨⟨fun f=>⟨fun w=>Lz d f.1 w,(Lzc (c1d f) d).comp continuous_subtype_val⟩,fun f g=>by ext;simp [Lz,fderiv_add ((c1d f).differentiable one_ne_zero _) ((c1d g).differentiable one_ne_zero _)]⟩,fun c f=>by ext;/-> a✝ : ↑Sp  ⊢ ({ toFun := fun f => { toFun := fun w => Lz d ↑f ↑w, continuous_toFun := ⋯ }, map_add' := ⋯ }.toFun (c • f)) a✝ = ((RingHom.id ℝ) c • { toFun := fun f => { toFun := fun w => Lz d ↑f ↑w, continuous_toFun := ⋯ }, map_add' := ⋯ }.toFun f) a✝ -/ simp [Lz,fderiv_const_smul ((c1d f).differentiable one_ne_zero _)]⟩
lemma JJi (f g):⟪JJ f,JJ g⟫=∫ w:Sp,f.1 w*g.1 w:=cli _ _
lemma KKi (d f g):HI (fun w:Sp=>Lz d f.1 w*Lz d g.1 w) ⟪KK d f,KK d g⟫:=⟨sint (((Lzc (c1d f) d).mul (Lzc (c1d g) d)).comp continuous_subtype_val),by symm;/-> ⊢ ⟪(KK d) f, (KK d) g⟫ = ∫ (x : ↑Sp), Lz d ↑f ↑x * Lz d ↑g ↑x -/ exact cli _ _⟩
lemma JJh (f g:C1):HI (fun w:Sp=>f.1 w*g.1 w) ⟪JJ f,JJ g⟫:=⟨sint (J0 f*J0 g).2,(JJi f g).symm⟩
def QQ:C1 →ₗ[ℝ] C1 →ₗ[ℝ] ℝ:=∑ d,(innerₗ HS).compl₁₂ (KK d) (KK d)
lemma QQe (f g):QQ f g=∑ d,⟪KK d f,KK d g⟫:=by simp [QQ]
lemma QQs (f g):QQ f g=QQ g f:=by simp only [QQe,real_inner_comm]
lemma QQ0 (f):0≤QQ f f:=by rw [QQe];/-> ⊢ 0 ≤ ∑ d, ⟪(KK d) f, (KK d) f⟫ -/ exact sum_nonneg fun _ _=>real_inner_self_nonneg
def mo (a b c:ℕ) (x:Space):=x 0^a*x 1^b*x 2^c
@[fun_prop] lemma mod1 (a b c):ContDiff ℝ 1 (mo a b c):=by unfold mo;fun_prop
@[fun_prop] lemma mod2 (a b c):Differentiable ℝ (mo a b c):=by unfold mo;/-> ⊢ Differentiable ℝ fun x => x.ofLp 0 ^ a * x.ofLp 1 ^ b * x.ofLp 2 ^ c -/ fun_prop
def Mo (a b c:ℕ):C1:=⟨mo a b c,mod1 a b c⟩
lemma Lmo (d a b c):Lz d (mo a b c)=fun x=>![c*mo a (b+1) (c-1) x-b*mo a (b-1) (c+1) x,a*mo (a-1) b (c+1) x-c*mo (a+1) b (c-1) x,b*mo (a+1) (b-1) c x-a*mo (a-1) (b+1) c x] d:=by
  ext x
  --> x : Space  ⊢ Lz d (mo a b c) x = …
  have p i n:=((EuclideanSpace.proj i:Space →L[ℝ] ℝ).hasFDerivAt (x:=x)).pow n
  --> p : ∀ (i : Fin 3) (n : ℕ), HasFDerivAt (fun x => (EuclideanSpace.proj i) x ^ n) ((n • (EuclideanSpace.proj i) x ^ (n - 1)) • EuclideanSpace.proj i) x
  have h:HasFDerivAt (mo a b c) _ x:=((p 0 a).mul (p 1 b)).mul (p 2 c)
  --> h : HasFDerivAt (mo a b c) (((fun x => (EuclideanSpace.proj 0) x ^ a) * fun x => (EuclideanSpace.proj 1) x ^ b) x • (c • (EuclideanSpace.proj 2) x ^ (c - 1)) • EuclideanSpace.proj 2 + x.ofLp 2 ^ c • ((EuclideanSpace.proj 0) x ^ a • (b • (EuclideanSpace.proj 1) x ^ (b - 1)) • EuclideanSpace.proj 1 + (EuclideanSpace.proj 1) x ^ b • (a • (EuclideanSpace.proj 0) x ^ (a - 1)) • EuclideanSpace.proj 0)) x
  rw [Lz,h.fderiv]
  --> ⊢ (((fun x => (EuclideanSpace.proj 0) x ^ a) * fun x => (EuclideanSpace.proj 1) x ^ b) x • (c • (EuclideanSpace.proj 2) x ^ (c - 1)) • EuclideanSpace.proj 2 + x.ofLp 2 ^ c • ((EuclideanSpace.proj 0) x ^ a • (b • (EuclideanSpace.proj 1) x ^ (b - 1)) • EuclideanSpace.proj 1 + (EuclideanSpace.proj 1) x ^ b • (a • (EuclideanSpace.proj 0) x ^ (a - 1)) • EuclideanSpace.proj 0)) (vf d x) = …
  fin_cases d <;> simp [vf,ev,mo] <;> ring
lemma Lsub (d) (s t:ℝ) (a b c i j k x):Lz d (fun x=>s*mo a b c x-t*mo i j k x) x=s*Lz d (mo a b c) x-t*Lz d (mo i j k) x:=by
  rw [Lz,(((mod2 a b c x).hasFDerivAt.const_mul s).fun_sub ((mod2 i j k x).hasFDerivAt.const_mul t)).fderiv];/-> ⊢ (s • fderiv ℝ (mo a b c) x - t • fderiv ℝ (mo i j k) x) (vf d x) = … -/ rfl
def La (a b c:ℕ):C1:=(a*(a-1):ℝ)•Mo (a-2) b c+(b*(b-1):ℝ)•Mo a (b-2) c+(c*(c-1):ℝ)•Mo a b (c-2)
def lv (n:ℕ):ℝ:=n*(n+1)
lemma LLm (a b c x):∑ d,Lz d (Lz d (mo a b c)) x=‖x‖^2*(La a b c).1 x-lv (a+b+c)*mo a b c x:=by
  simp only [nsq,Fin.sum_univ_three,Lmo,Matrix.cons_val,Lsub]
  simp only [La,Mo,Submodule.coe_add,Submodule.coe_smul,Pi.add_apply,Pi.smul_apply,smul_eq_mul,mo,lv]
  rcases a with _|_|a <;> rcases b with _|_|b <;> rcases c with _|_|c <;> simp [show ∀ n,n+1+1-2=n from fun _=>rfl] <;> ring
lemma weak (a b c g):QQ (Mo a b c) g=⟪JJ (lv (a+b+c)•Mo a b c-La a b c),JJ g⟫:=by
  have s d:ContDiff ℝ 1 (Lz d (mo a b c)):=by rw [Lmo];/-> ⊢ ContDiff ℝ 1 fun x => ![↑c * mo a (b + 1) (c - 1) x - ↑b * mo a (b - 1) (c + 1) x, ↑a * mo (a - 1) b (c + 1) x - ↑c * mo (a + 1) b (c - 1) x, ↑b * mo (a + 1) (b - 1) c x - ↑a * mo (a - 1) (b + 1) c x] d -/ fin_cases d <;> simp <;> fun_prop
  have z d:HI (fun w:Sp=>Lz d (fun x=>Lz d (mo a b c) x*g.1 x) w) 0:=⟨sint ((Lzc ((s d).mul (c1d g)) d).comp continuous_subtype_val),Lz0 ((s d).mul (c1d g)) d⟩
  have m d x:Lz d (fun x=>Lz d (mo a b c) x*g.1 x) x=Lz d (mo a b c) x*Lz d g.1 x+g.1 x*Lz d (Lz d (mo a b c)) x:=by
    rw [Lz,fderiv_fun_mul ((s d).differentiable one_ne_zero _) ((c1d g).differentiable one_ne_zero _)];/-> ⊢ (Lz d (mo a b c) x • fderiv ℝ (↑g) x + ↑g x • fderiv ℝ (Lz d (mo a b c)) x) (vf d x) = … -/ rfl
  have:=(HI.sum univ fun d _=>(KKi d (Mo a b c) g).sub (z d)).e
  --> this : ∫ (x : ↑Sp), ∑ i, (Lz i ↑(Mo a b c) ↑x * Lz i ↑g ↑x - Lz i (fun x => Lz i (mo a b c) x * ↑g x) ↑x) = ∑ i, (⟪(KK i) (Mo a b c), (KK i) g⟫ - 0)
  simp only [sub_zero] at this
  --> this : … = ∑ x, ⟪(KK x) (Mo a b c), (KK x) g⟫
  rw [QQe,←this,JJi];congr 1;ext w
  --> w : ↑Sp
  --> ⊢ ∑ i, (Lz i ↑(Mo a b c) ↑w * Lz i ↑g ↑w - Lz i (fun x => Lz i (mo a b c) x * ↑g x) ↑w) = ↑… ↑w * ↑g ↑w
  simp [m,Mo,←mul_sum,LLm];/-> ⊢ -(↑g ↑w * (↑(La a b c) ↑w - lv (a + b + c) * mo a b c ↑w)) = (lv (a + b + c) * mo a b c ↑w - ↑(La a b c) ↑w) * ↑g ↑w -/ ring
def VS (n:ℕ):=Submodule.span ℝ ((fun p:ℕ×ℕ×ℕ=>Mo p.1 p.2.1 p.2.2)''{p|p.1+p.2.1+p.2.2≤n})
lemma VSm {a b c n} (h:a+b+c≤n):Mo a b c∈VS n:=Submodule.subset_span ⟨(a,b,c),h,rfl⟩
lemma VSle {m n} (h:m≤n):VS m≤VS n:=Submodule.span_mono (Set.image_mono fun _ k=>le_trans k h)
lemma VSp (n) (f:C1):∃ p∈VS n,∃ r,f=p+r ∧ ∀ q∈VS n,⟪JJ q,JJ r⟫=0:=by
  have:FiniteDimensional ℝ (VS n):=FiniteDimensional.span_of_finite ℝ (((Set.finite_Iic (n,n,n)).subset (by rintro ⟨a,b,c⟩ h;simp at h ⊢;omega)).image _)
  obtain ⟨_,⟨p,h,rfl⟩,z,k,e⟩:=((VS n).map JJ).exists_add_mem_mem_orthogonal (JJ f)
  --> p : ↥C1;  h : p ∈ ↑(VS n);  z : ↥HS;  k : z ∈ (Submodule.map JJ (VS n))ᗮ;  e : JJ f = JJ p + z
  exact ⟨p,h,f-p,by simp,fun q hq=>by rw [map_sub,e,add_sub_cancel_left];/-> q : ↥C1;  hq : q ∈ VS n  ⊢ ⟪JJ q, z⟫ = 0 -/ exact k _ ⟨q,hq,rfl⟩⟩
lemma VSt (n) {p} (h:p∈VS (n+1)):∃ q∈VS n,∀ g,QQ p g=⟪JJ (lv (n+1)•p+q),JJ g⟫:=by
  induction h using Submodule.span_induction with
  | mem p h =>
    --> h : p ∈ (fun p => Mo p.1 p.2.1 p.2.2) '' {p | p.1 + p.2.1 + p.2.2 ≤ n + 1}
    obtain ⟨⟨a,b,c⟩,h,rfl⟩:=h
    --> a b c : ℕ;  h : (a, b, c) ∈ {p | p.1 + p.2.1 + p.2.2 ≤ n + 1}
    --> ⊢ ∃ q ∈ VS n, ∀ (g : ↥C1), (QQ ((fun p => Mo p.1 p.2.1 p.2.2) (a, b, c))) g = ⟪JJ (lv (n + 1) • (fun p => Mo p.1 p.2.1 p.2.2) (a, b, c) + q), JJ g⟫
    change a+b+c≤n+1 at h
    have t (k:ℕ) (v) (h:2≤k → v∈VS n):(k*(k-1):ℝ)•v∈VS n:=by
      rcases k with _|_|k
      --> h : 2 ≤ 0 → v ∈ VS n  ⊢ (↑0 * (↑0 - 1)) • v ∈ VS n
      · simp
      --> h : 2 ≤ 0 + 1 → v ∈ VS n  ⊢ (↑(0 + 1) * (↑(0 + 1) - 1)) • v ∈ VS n
      · simp
      --> h : 2 ≤ k + 1 + 1 → v ∈ VS n  ⊢ (↑(k + 1 + 1) * (↑(k + 1 + 1) - 1)) • v ∈ VS n
      exact Submodule.smul_mem _ _ (h (by omega))
    have l:La a b c∈VS n:=by refine add_mem (add_mem ?_ ?_) ?_ <;> exact t _ _ fun _=>VSm (by omega)
    refine ⟨(lv (a+b+c)-lv (n+1))•Mo a b c-La a b c,sub_mem ?_ l,fun g=>by rw [weak];congr 2;/-> g : ↥C1  ⊢ lv ((a, b, c).1 + (a, b, c).2.1 + (a, b, c).2.2) • Mo (a, b, c).1 (a, b, c).2.1 (a, b, c).2.2 - La (a, b, c).1 (a, b, c).2.1 (a, b, c).2.2 = … + ((lv (a + b + c) - lv (n + 1)) • Mo a b c - La a b c) -/ module⟩
    --> ⊢ (lv (a + b + c) - lv (n + 1)) • Mo a b c ∈ VS n
    rcases h.eq_or_lt with e|e
    --> e : a + b + c = n + 1
    · simp [e]
    --> e : a + b + c < n + 1
    exact Submodule.smul_mem _ _ (VSm (by omega))
  --> ⊢ ∃ q ∈ VS n, ∀ (g : ↥C1), (QQ 0) g = ⟪JJ (lv (n + 1) • 0 + q), JJ g⟫
  | zero => exact ⟨0,zero_mem _,by simp⟩
  | add x y _ _ a b =>
    --> x y : ↥C1
    --> hx✝ : x ∈ Submodule.span ℝ ((fun p => Mo p.1 p.2.1 p.2.2) '' {p | p.1 + p.2.1 + p.2.2 ≤ n + 1})
    --> hy✝ : y ∈ Submodule.span ℝ ((fun p => Mo p.1 p.2.1 p.2.2) '' {p | p.1 + p.2.1 + p.2.2 ≤ n + 1})
    --> a : ∃ q ∈ VS n, ∀ (g : ↥C1), (QQ x) g = ⟪JJ (lv (n + 1) • x + q), JJ g⟫
    --> b : ∃ q ∈ VS n, ∀ (g : ↥C1), (QQ y) g = ⟪JJ (lv (n + 1) • y + q), JJ g⟫
    --> ⊢ ∃ q ∈ VS n, ∀ (g : ↥C1), (QQ (x + y)) g = ⟪JJ (lv (n + 1) • (x + y) + q), JJ g⟫
    obtain ⟨p,h,a⟩:=a;obtain ⟨q,k,b⟩:=b
    --> h : p ∈ VS n;  a : ∀ (g : ↥C1), (QQ x) g = ⟪JJ (lv (n + 1) • x + p), JJ g⟫;  q : ↥C1;  k : q ∈ VS n
    --> b : ∀ (g : ↥C1), (QQ y) g = ⟪JJ (lv (n + 1) • y + q), JJ g⟫
    exact ⟨p+q,add_mem h k,fun g=>by simp [a,b,inner_add_left];/-> g : ↥C1  ⊢ ⟪lv (n + 1) • JJ x, JJ g⟫ + ⟪JJ p, JJ g⟫ + (⟪lv (n + 1) • JJ y, JJ g⟫ + ⟪JJ q, JJ g⟫) = ⟪lv (n + 1) • JJ x, JJ g⟫ + ⟪lv (n + 1) • JJ y, JJ g⟫ + (⟪JJ p, JJ g⟫ + ⟪JJ q, JJ g⟫) -/ ring⟩
  | smul c x _ a =>
    --> c : ℝ;  x : ↥C1
    --> hx✝ : x ∈ Submodule.span ℝ ((fun p => Mo p.1 p.2.1 p.2.2) '' {p | p.1 + p.2.1 + p.2.2 ≤ n + 1})
    --> a : ∃ q ∈ VS n, ∀ (g : ↥C1), (QQ x) g = ⟪JJ (lv (n + 1) • x + q), JJ g⟫
    --> ⊢ ∃ q ∈ VS n, ∀ (g : ↥C1), (QQ (c • x)) g = ⟪JJ (lv (n + 1) • c • x + q), JJ g⟫
    obtain ⟨p,h,a⟩:=a
    --> h : p ∈ VS n;  a : ∀ (g : ↥C1), (QQ x) g = ⟪JJ (lv (n + 1) • x + p), JJ g⟫
    exact ⟨c•p,Submodule.smul_mem _ _ h,fun g=>by simp [a,inner_add_left,real_inner_smul_left];/-> g : ↥C1  ⊢ c * (lv (n + 1) * ⟪JJ x, JJ g⟫ + ⟪JJ p, JJ g⟫) = lv (n + 1) * (c * ⟪JJ x, JJ g⟫) + c * ⟪JJ p, JJ g⟫ -/ ring⟩
lemma VSq {n p r} (h:p∈VS (n+1)) (o:∀ q∈VS (n+1),⟪JJ q,JJ r⟫=0):QQ (p+r) (p+r)=QQ p p+QQ r r:=by
  obtain ⟨q,k,e⟩:=VSt n h
  --> q : ↥C1;  k : q ∈ VS n;  e : ∀ (g : ↥C1), (QQ p) g = ⟪JJ (lv (n + 1) • p + q), JJ g⟫
  have:=(e r).trans (o _ (add_mem (Submodule.smul_mem _ _ h) (VSle (by omega) k)))
  --> this : (QQ p) r = 0
  simp [QQs r p,this]
lemma VSn (n):∀ f∈VS (n+2),(∀ q∈VS 2,⟪JJ q,JJ f⟫=0) → 12*‖JJ f‖^2≤QQ f f:=by
  induction n with
  --> ⊢ ∀ f ∈ VS (0 + 2), (∀ q ∈ VS 2, ⟪JJ q, JJ f⟫ = 0) → 12 * ‖JJ f‖ ^ 2 ≤ (QQ f) f
  | zero => intro f h o;rw [←real_inner_self_eq_norm_sq,o f h,mul_zero];/-> f : ↥C1;  h : f ∈ VS (0 + 2);  o : ∀ q ∈ VS 2, ⟪JJ q, JJ f⟫ = 0  ⊢ 0 ≤ (QQ f) f -/ exact QQ0 f
  | succ n ih =>
    --> ih : ∀ f ∈ VS (n + 2), (∀ q ∈ VS 2, ⟪JJ q, JJ f⟫ = 0) → 12 * ‖JJ f‖ ^ 2 ≤ (QQ f) f
    --> ⊢ ∀ f ∈ VS (n + 1 + 2), (∀ q ∈ VS 2, ⟪JJ q, JJ f⟫ = 0) → 12 * ‖JJ f‖ ^ 2 ≤ (QQ f) f
    intro f h o
    --> f : ↥C1;  h : f ∈ VS (n + 1 + 2);  o : ∀ q ∈ VS 2, ⟪JJ q, JJ f⟫ = 0
    obtain ⟨p,k,r,rfl,z⟩:=VSp (n+2) f
    --> p : ↥C1;  k : p ∈ VS (n + 2);  r : ↥C1;  z : ∀ q ∈ VS (n + 2), ⟪JJ q, JJ r⟫ = 0
    --> h : p + r ∈ VS (n + 1 + 2);  o : ∀ q ∈ VS 2, ⟪JJ q, JJ (p + r)⟫ = 0
    --> ⊢ 12 * ‖JJ (p + r)‖ ^ 2 ≤ (QQ (p + r)) (p + r)
    have a:=ih p k fun q hq=>by simpa [inner_add_right,z q (VSle (by omega) hq)] using o q hq
    --> a : 12 * ‖JJ p‖ ^ 2 ≤ (QQ p) p
    obtain ⟨q,l,e⟩:=VSt (n+2) ((Submodule.add_mem_iff_right _ (VSle (by omega) k)).1 h)
    --> q : ↥C1;  l : q ∈ VS (n + 2);  e : ∀ (g : ↥C1), (QQ r) g = ⟪JJ (lv (n + 2 + 1) • r + q), JJ g⟫
    rw [VSq k z,e,map_add,norm_add_sq_real,z p k,map_add,inner_add_left,z q l,map_smul,real_inner_smul_left,real_inner_self_eq_norm_sq]
    --> ⊢ 12 * (‖JJ p‖ ^ 2 + 2 * 0 + ‖JJ r‖ ^ 2) ≤ (QQ p) p + (lv (n + 2 + 1) * ‖JJ r‖ ^ 2 + 0)
    have:12≤lv (n+2+1):=by simp [lv];/-> ⊢ 12 ≤ (↑n + 2 + 1) * (↑n + 2 + 1 + 1) -/ nlinarith [n.cast_nonneg (α:=ℝ)]
    grw [←this];/-> ⊢ 12 * (‖JJ p‖ ^ 2 + 2 * 0 + ‖JJ r‖ ^ 2) ≤ (QQ p) p + (12 * ‖JJ r‖ ^ 2 + 0) -/ linarith
lemma VSd (f:C1) {e:ℝ} (h:0<e):∃ n,∃ p∈VS n,‖JJ f-JJ p‖^2<e:=by
  let x (d:Fin 3):C(Sp,ℝ):=⟨fun w=>w.1 d,by fun_prop⟩
  have D:=ContinuousMap.continuousMap_mem_subalgebra_closure_of_separatesPoints (MvPolynomial.aeval (R:=ℝ) x).range (fun u v n=>by
    --> u v : ↑Sp;  n : u ≠ v  ⊢ ∃ f ∈ (fun f => ⇑f) '' ↑(MvPolynomial.aeval x).range, f u ≠ f v
    obtain ⟨d,k⟩:∃ d,u.1 d≠v.1 d:=by by_contra! k;/-> k : ∀ (d : Fin 3), (↑u).ofLp d = (↑v).ofLp d  ⊢ False -/ exact n (by ext;/-> i✝ : Fin 3  ⊢ (↑u).ofLp i✝ = (↑v).ofLp i✝ -/ apply k)
    exact ⟨x d,⟨x d,⟨.X d,by simp⟩,rfl⟩,k⟩) (J0 f)
  --> D : J0 f ∈ (MvPolynomial.aeval x).range.topologicalClosure
  obtain ⟨_,k,P,rfl⟩:=mem_closure_iff.1 D {g|‖cl (J0 f)-cl g‖^2<e} (isOpen_lt (by fun_prop) continuous_const) (by simpa)
  --> P : MvPolynomial (Fin 3) ℝ;  k : (MvPolynomial.aeval x).toRingHom P ∈ {g | ‖cl (J0 f) - cl g‖ ^ 2 < e}
  have:∃ n,∃ p∈VS n,J0 p=MvPolynomial.aeval x P:=by
    clear k
    induction P using MvPolynomial.induction_on' with
    --> u : Fin 3 →₀ ℕ;  a : ℝ
    --> ⊢ ∃ n, ∃ p ∈ VS n, J0 p = (MvPolynomial.aeval x) ((MvPolynomial.monomial u) a)
    | monomial u a => exact ⟨_,a•Mo (u 0) (u 1) (u 2),Submodule.smul_mem _ _ (VSm le_rfl),by ext;/-> a✝ : ↑Sp  ⊢ (J0 (a • Mo (u 0) (u 1) (u 2))) a✝ = ((MvPolynomial.aeval x) ((MvPolynomial.monomial u) a)) a✝ -/ simp [MvPolynomial.aeval_monomial,Fin.prod_univ_three,J0,Mo,mo,x]⟩
    | add _ _ a b =>
      --> a : ∃ n, ∃ p ∈ VS n, J0 p = (MvPolynomial.aeval x) p✝
      --> b : ∃ n, ∃ p ∈ VS n, J0 p = (MvPolynomial.aeval x) q✝
      --> ⊢ ∃ n, ∃ p ∈ VS n, J0 p = (MvPolynomial.aeval x) (p✝ + q✝)
      obtain ⟨n,p,h,a⟩:=a;obtain ⟨m,q,k,b⟩:=b
      --> n : ℕ;  p : ↥C1;  h : p ∈ VS n;  a : J0 p = (MvPolynomial.aeval x) p✝;  m : ℕ;  q : ↥C1;  k : q ∈ VS m
      --> b : J0 q = (MvPolynomial.aeval x) q✝
      exact ⟨n+m,p+q,add_mem (VSle (by omega) h) (VSle (by omega) k),by simp [a,b]⟩
  obtain ⟨n,p,h,e⟩:=this
  --> h✝ : 0 < e✝;  k : (MvPolynomial.aeval x).toRingHom P ∈ {g | ‖cl (J0 f) - cl g‖ ^ 2 < e✝};  n : ℕ
  --> p : ↥C1;  h : p ∈ VS n;  e : J0 p = (MvPolynomial.aeval x) P
  --> ⊢ ∃ n, ∃ p ∈ VS n, ‖JJ f - JJ p‖ ^ 2 < e✝
  exact ⟨n,p,h,by change ‖_-cl (J0 p)‖^2<_;rw [e];/-> ⊢ ‖JJ f - cl ((MvPolynomial.aeval x) P)‖ ^ 2 < e✝ -/ exact k⟩
lemma poin (f) (o:∀ q∈VS 2,⟪JJ q,JJ f⟫=0):12*‖JJ f‖^2≤QQ f f:=by
  refine le_of_forall_pos_le_add fun e h=>?_
  --> e : ℝ;  h : 0 < e  ⊢ 12 * ‖JJ f‖ ^ 2 ≤ (QQ f) f + e
  obtain ⟨n,s,hs,l⟩:=VSd f (e:=e/12) (by positivity)
  --> n : ℕ;  s : ↥C1;  hs : s ∈ VS n;  l : ‖JJ f - JJ s‖ ^ 2 < e / 12
  obtain ⟨p,k,r,rfl,z⟩:=VSp (n+2) f
  --> p : ↥C1;  k : p ∈ VS (n + 2);  r : ↥C1;  z : ∀ q ∈ VS (n + 2), ⟪JJ q, JJ r⟫ = 0
  --> o : ∀ q ∈ VS 2, ⟪JJ q, JJ (p + r)⟫ = 0;  l : ‖JJ (p + r) - JJ s‖ ^ 2 < e / 12
  --> ⊢ 12 * ‖JJ (p + r)‖ ^ 2 ≤ (QQ (p + r)) (p + r) + e
  have a:=VSn n p k fun q hq=>by simpa [inner_add_right,z q (VSle (by omega) hq)] using o q hq
  --> a : 12 * ‖JJ p‖ ^ 2 ≤ (QQ p) p
  rw [map_add,add_sub_right_comm,←map_sub,norm_add_sq_real,z _ (sub_mem k (VSle (by omega) hs))] at l
  --> l : ‖JJ (p - s)‖ ^ 2 + 2 * 0 + ‖JJ r‖ ^ 2 < e / 12
  rw [VSq k z,map_add,norm_add_sq_real,z p k]
  --> ⊢ 12 * (‖JJ p‖ ^ 2 + 2 * 0 + ‖JJ r‖ ^ 2) ≤ (QQ p) p + (QQ r) r + e
  linarith [QQ0 r,sq_nonneg ‖JJ (p-s)‖]
def hm (l k:ℕ):C1:=match l,k with
  |0,_=>Mo 0 0 0|1,0=>Mo 1 0 0|1,1=>Mo 0 1 0|1,_=>Mo 0 0 1
  |_,0=>Mo 1 1 0|_,1=>Mo 1 0 1|_,2=>Mo 0 1 1|_,3=>Mo 2 0 0-Mo 0 2 0|_,_=>Mo 2 0 0-Mo 0 0 2
lemma harm:∃ n:Fin 3 → ℕ,(∀ l,n l≤2*l.val+1) ∧ ∃ Y:(Σ l,Fin (n l)) → C1,Orthonormal ℝ (fun i=>JJ (Y i)) ∧ ∀ f,12*(⟪JJ f,JJ f⟫-∑ i,⟪JJ (Y i),JJ f⟫^2)+∑ i,lv i.1*⟪JJ (Y i),JJ f⟫^2≤QQ f f:=by
  have eg (l:Fin 3) k g:QQ (hm l k) g=lv l*⟪JJ (hm l k),JJ g⟫:=by
    fin_cases l <;> rcases k with _|_|_|_|k <;> simp [hm,weak,La,inner_sub_left,real_inner_smul_left,mul_sub]
  choose n hn c o sp using fun l:Fin 3=>basis0 fun k:Fin (2*l.val+1)=>JJ (hm l k)
  --> n : Fin 3 → ℕ;  hn : ∀ (l : Fin 3), n l ≤ Fintype.card (Fin (2 * ↑l + 1))
  --> c : (l : Fin 3) → Fin (n l) → ↥HS;  o : ∀ (l : Fin 3), Orthonormal ℝ (c l)
  --> sp : ∀ (l : Fin 3), Submodule.span ℝ (Set.range (c l)) = Submodule.span ℝ (Set.range fun k => JJ (hm ↑l ↑k))
  have ex (i:Σ l,Fin (n l)):∃ y,JJ y=c i.1 i.2 ∧ ∀ g,QQ y g=lv i.1*⟪JJ y,JJ g⟫:=by
    obtain ⟨d,e⟩:=(Submodule.mem_span_range_iff_exists_fun ℝ).1 ((sp i.1).le (Submodule.subset_span ⟨i.2,rfl⟩))
    --> d : Fin (2 * ↑i.fst + 1) → ℝ;  e : ∑ i_1, d i_1 • JJ (hm ↑i.fst ↑i_1) = c i.fst i.snd
    exact ⟨∑ k,d k•hm i.1 k,by simpa using e,fun g=>by simp [eg,sum_inner,real_inner_smul_left,mul_sum,mul_left_comm]⟩
  choose Y y1 y2 using ex
  --> Y : (l : Fin 3) × Fin (n l) → ↥C1;  y1 : ∀ (i : (l : Fin 3) × Fin (n l)), JJ (Y i) = c i.fst i.snd
  --> y2 : ∀ (i : (l : Fin 3) × Fin (n l)) (g : ↥C1), (QQ (Y i)) g = lv ↑i.fst * ⟪JJ (Y i), JJ g⟫
  have O:Orthonormal ℝ fun i=>JJ (Y i):=by
    refine ⟨fun i=>by simp only [y1,(o _).1],?_⟩
    --> ⊢ Pairwise fun i j => ⟪(fun i => JJ (Y i)) i, (fun i => JJ (Y i)) j⟫ = 0
    rintro ⟨l,i⟩ ⟨k,j⟩ h
    --> l : Fin 3;  i : Fin (n l);  k : Fin 3;  j : Fin (n k);  h : ⟨l, i⟩ ≠ ⟨k, j⟩
    --> ⊢ ⟪(fun i => JJ (Y i)) ⟨l, i⟩, (fun i => JJ (Y i)) ⟨k, j⟩⟫ = 0
    by_cases e:l=k
    --> e : l = k
    · subst e;simp only [y1];/-> j : Fin (n l);  h : ⟨l, i⟩ ≠ ⟨l, j⟩  ⊢ ⟪c l i, c l j⟫ = 0 -/ exact (o l).2 (by simpa using h)
    --> e : ¬l = k
    have:=QQs (Y ⟨l,i⟩) (Y ⟨k,j⟩)
    --> this : (QQ (Y ⟨l, i⟩)) (Y ⟨k, j⟩) = (QQ (Y ⟨k, j⟩)) (Y ⟨l, i⟩)
    rw [y2,y2,real_inner_comm (JJ (Y ⟨l,i⟩)) (JJ (Y ⟨k,j⟩))] at this
    --> this : lv ↑⟨l, i⟩.fst * ⟪JJ (Y ⟨l, i⟩), JJ (Y ⟨k, j⟩)⟫ = lv ↑⟨k, j⟩.fst * ⟪JJ (Y ⟨l, i⟩), JJ (Y ⟨k, j⟩)⟫
    refine (mul_eq_mul_right_iff.1 this).resolve_left ?_
    --> ⊢ ¬lv ↑⟨l, i⟩.fst = lv ↑⟨k, j⟩.fst
    change lv l≠lv k
    clear * - e
    fin_cases l <;> fin_cases k <;> first | exact absurd rfl e | norm_num [lv]
  refine ⟨n,by simpa using hn,Y,O,fun f=>?_⟩
  --> f : ↥C1
  obtain ⟨a,ha⟩:∃ a:_ → ℝ,∀ i,⟪JJ (Y i),JJ f⟫=a i:=⟨_,fun _=>rfl⟩
  --> a : (l : Fin 3) × Fin (n l) → ℝ;  ha : ∀ (i : (l : Fin 3) × Fin (n l)), ⟪JJ (Y i), JJ f⟫ = a i
  obtain ⟨r,hr⟩:∃ r,r=f-∑ i,a i•Y i:=⟨_,rfl⟩
  have z i:⟪JJ (Y i),JJ r⟫=0:=by simp only [hr,map_sub,map_sum,map_smul,inner_sub_right,O.inner_right_fintype,ha,sub_self]
  have w l k (h:l<3 ∧ k<2*l+1):⟪JJ (hm l k),JJ r⟫=0:=by
    obtain ⟨d,e⟩:=(Submodule.mem_span_range_iff_exists_fun ℝ).1 ((sp ⟨l,h.1⟩).ge (Submodule.subset_span ⟨⟨k,h.2⟩,rfl⟩))
    --> d : Fin (n ⟨l, ⋯⟩) → ℝ;  e : ∑ i, d i • c ⟨l, ⋯⟩ i = (fun k_1 => JJ (hm ↑⟨l, ⋯⟩ ↑k_1)) ⟨k, ⋯⟩
    simp only [y1,Sigma.forall] at z
    --> z : ∀ (a : Fin 3) (b : Fin (n a)), ⟪c a b, JJ r⟫ = 0
    dsimp only at e;rw [←e];/-> e : ∑ i, d i • c ⟨l, ⋯⟩ i = JJ (hm l k)  ⊢ ⟪∑ i, d i • c ⟨l, ⋯⟩ i, JJ r⟫ = 0 -/ simp [sum_inner,real_inner_smul_left,z]
  have P:=poin r (by
    --> ⊢ ∀ q ∈ VS 2, ⟪JJ q, JJ r⟫ = 0
    have s:JJ (Mo 2 0 0+Mo 0 2 0+Mo 0 0 2)=JJ (Mo 0 0 0):=congrArg cl (by ext w;/-> w : ↑Sp  ⊢ (J0 (Mo 2 0 0 + Mo 0 2 0 + Mo 0 0 2)) w = (J0 (Mo 0 0 0)) w -/ simpa [J0,Mo,mo,Fin.sum_univ_three] using (nsq w.1).symm)
    have s:=congrArg (⟪·,JJ r⟫) s
    --> s : ⟪JJ (Mo 2 0 0 + Mo 0 2 0 + Mo 0 0 2), JJ r⟫ = ⟪JJ (Mo 0 0 0), JJ r⟫
    have W:=And.intro (w 0 0) <| And.intro (w 1 0) <| And.intro (w 1 1) <| And.intro (w 1 2) <| And.intro (w 2 0) <| And.intro (w 2 1) <| And.intro (w 2 2) <| And.intro (w 2 3) (w 2 4)
    simp [hm,inner_sub_left,inner_add_left] at W s
    --> W : ⟪JJ (Mo 0 0 0), JJ r⟫ = 0 ∧ ⟪JJ (Mo 1 0 0), JJ r⟫ = 0 ∧ ⟪JJ (Mo 0 1 0), JJ r⟫ = 0 ∧ ⟪JJ (Mo 0 0 1), JJ r⟫ = 0 ∧ ⟪JJ (Mo 1 1 0), JJ r⟫ = 0 ∧ ⟪JJ (Mo 1 0 1), JJ r⟫ = 0 ∧ ⟪JJ (Mo 0 1 1), JJ r⟫ = 0 ∧ ⟪JJ (Mo 2 0 0), JJ r⟫ - ⟪JJ (Mo 0 2 0), JJ r⟫ = 0 ∧ ⟪JJ (Mo 2 0 0), JJ r⟫ - ⟪JJ (Mo 0 0 2), JJ r⟫ = 0
    --> s : ⟪JJ (Mo 2 0 0), JJ r⟫ + ⟪JJ (Mo 0 2 0), JJ r⟫ + ⟪JJ (Mo 0 0 2), JJ r⟫ = ⟪JJ (Mo 0 0 0), JJ r⟫
    obtain ⟨_,_,_,_,_,_,_,_,_⟩:=W
    --> left✝⁷ : ⟪JJ (Mo 0 0 0), JJ r⟫ = 0;  left✝⁶ : ⟪JJ (Mo 1 0 0), JJ r⟫ = 0
    --> left✝⁵ : ⟪JJ (Mo 0 1 0), JJ r⟫ = 0;  left✝⁴ : ⟪JJ (Mo 0 0 1), JJ r⟫ = 0
    --> left✝³ : ⟪JJ (Mo 1 1 0), JJ r⟫ = 0;  left✝² : ⟪JJ (Mo 1 0 1), JJ r⟫ = 0
    --> left✝¹ : ⟪JJ (Mo 0 1 1), JJ r⟫ = 0;  left✝ : ⟪JJ (Mo 2 0 0), JJ r⟫ - ⟪JJ (Mo 0 2 0), JJ r⟫ = 0
    --> right✝ : ⟪JJ (Mo 2 0 0), JJ r⟫ - ⟪JJ (Mo 0 0 2), JJ r⟫ = 0
    intro q h
    --> q : ↥C1;  h : q ∈ VS 2
    induction h using Submodule.span_induction with
    | mem p h =>
      --> p : ↥C1;  h : p ∈ (fun p => Mo p.1 p.2.1 p.2.2) '' {p | p.1 + p.2.1 + p.2.2 ≤ 2}  ⊢ ⟪JJ p, JJ r⟫ = 0
      obtain ⟨⟨a,b,c⟩,h,rfl⟩:=h
      --> o : ∀ (l : Fin 3), Orthonormal ℝ (c✝ l)
      --> sp : ∀ (l : Fin 3), Submodule.span ℝ (Set.range (c✝ l)) = Submodule.span ℝ (Set.range fun k => JJ (hm ↑l ↑k))
      --> y1 : ∀ (i : (l : Fin 3) × Fin (n l)), JJ (Y i) = c✝ i.fst i.snd
      --> ha : ∀ (i : (l : Fin 3) × Fin (n l)), ⟪JJ (Y i), JJ f⟫ = a✝ i;  hr : r = f - ∑ i, a✝ i • Y i
      --> a b c : ℕ;  h : (a, b, c) ∈ {p | p.1 + p.2.1 + p.2.2 ≤ 2}
      --> ⊢ ⟪JJ ((fun p => Mo p.1 p.2.1 p.2.2) (a, b, c)), JJ r⟫ = 0
      change a+b+c≤2 at h
      have:a≤2:=by omega
      have:b≤2:=by omega
      have:c≤2:=by omega
      dsimp only
      --> ⊢ ⟪JJ (Mo a b c), JJ r⟫ = 0
      interval_cases a <;> interval_cases b <;> interval_cases c <;> first | omega | linarith
    --> ⊢ ⟪JJ 0, JJ r⟫ = 0
    | zero => simp
    --> ha : ∀ (i : (l : Fin 3) × Fin (n l)), ⟪JJ (Y i), JJ f⟫ = a✝ i;  hr : r = f - ∑ i, a✝ i • Y i
    --> x y : ↥C1
    --> hx✝ : x ∈ Submodule.span ℝ ((fun p => Mo p.1 p.2.1 p.2.2) '' {p | p.1 + p.2.1 + p.2.2 ≤ 2})
    --> hy✝ : y ∈ Submodule.span ℝ ((fun p => Mo p.1 p.2.1 p.2.2) '' {p | p.1 + p.2.1 + p.2.2 ≤ 2})
    --> a : ⟪JJ x, JJ r⟫ = 0;  b : ⟪JJ y, JJ r⟫ = 0  ⊢ ⟪JJ (x + y), JJ r⟫ = 0
    | add x y _ _ a b => simp [inner_add_left,a,b]
    --> o : ∀ (l : Fin 3), Orthonormal ℝ (c✝ l)
    --> sp : ∀ (l : Fin 3), Submodule.span ℝ (Set.range (c✝ l)) = Submodule.span ℝ (Set.range fun k => JJ (hm ↑l ↑k))
    --> y1 : ∀ (i : (l : Fin 3) × Fin (n l)), JJ (Y i) = c✝ i.fst i.snd
    --> ha : ∀ (i : (l : Fin 3) × Fin (n l)), ⟪JJ (Y i), JJ f⟫ = a✝ i;  hr : r = f - ∑ i, a✝ i • Y i;  c : ℝ
    --> x : ↥C1;  hx✝ : x ∈ Submodule.span ℝ ((fun p => Mo p.1 p.2.1 p.2.2) '' {p | p.1 + p.2.1 + p.2.2 ≤ 2})
    --> a : ⟪JJ x, JJ r⟫ = 0  ⊢ ⟪JJ (c • x), JJ r⟫ = 0
    | smul c x _ a => simp [real_inner_smul_left,a])
  --> P : 12 * ‖JJ r‖ ^ 2 ≤ (QQ r) r
  have A:QQ r r=QQ f f-∑ i,lv i.1*a i^2:=by
    trans QQ r f
    --> ⊢ (QQ r) r = (QQ r) f
    · rw [QQs r f];nth_rw 1 [hr];/-> ⊢ (QQ (f - ∑ i, a i • Y i)) r = (QQ f) r -/ simp [y2,z]
    --> ⊢ (QQ r) f = (QQ f) f - ∑ i, lv ↑i.fst * a i ^ 2
    simp [hr,y2,ha,sq,mul_left_comm]
  have B:⟪JJ r,JJ r⟫=⟪JJ f,JJ f⟫-∑ i,a i^2:=by
    trans ⟪JJ r,JJ f⟫
    --> ⊢ ⟪JJ r, JJ r⟫ = ⟪JJ r, JJ f⟫
    · rw [real_inner_comm (JJ f)];nth_rw 1 [hr];/-> ⊢ ⟪JJ (f - ∑ i, a i • Y i), JJ r⟫ = ⟪JJ f, JJ r⟫ -/ simp [inner_sub_left,sum_inner,real_inner_smul_left,z]
    --> ⊢ ⟪JJ r, JJ f⟫ = ⟪JJ f, JJ f⟫ - ∑ i, a i ^ 2
    simp [hr,inner_sub_left,sum_inner,real_inner_smul_left,ha,sq]
  rw [←real_inner_self_eq_norm_sq] at P
  --> P : 12 * ⟪JJ r, JJ r⟫ ≤ (QQ r) r
  simp only [ha];/-> ⊢ 12 * (⟪JJ f, JJ f⟫ - ∑ x, a x ^ 2) + ∑ x, lv ↑x.fst * a x ^ 2 ≤ (QQ f) f -/ linarith
end
noncomputable section
open MeasureTheory Finset Real Numerics
lemma g1 {a:ℝ} (h:0<a) (u v:ℝ):HI (fun x=>(x+u)*(x+v)*exp (-a*x^2)) ((1/(2*a)+u*v)*√(π/a)) := …  -- left out, as it's proved elsewhere
def ou (L x:ℝ):ℝ:=if x∈Set.Ioo (-L) L then 0 else 1
lemma ou0 (L x):0≤ou L x:=by unfold ou;/-> ⊢ 0 ≤ if x ∈ Set.Ioo (-L) L then 0 else 1 -/ positivity
lemma g2 {a L:ℝ} (h:0<a) (l:0≤L) (u:ℝ):HI (fun x=>ou L (x+u)*exp (-a*x^2)) ((1-(erf (√a*(L-u))-erf (√a*(-L-u)))/2)*√(π/a)):=by
  have e y:∫ x in 0..y,exp (-a*x^2)=erf (√a*y)/2*√(π/a):=by
    have:=intervalIntegral.integral_comp_mul_left (a:=0) (b:=y) (fun x=>exp (-x^2)) (sqrt_pos.2 h).ne'
    --> this : ∫ (x : ℝ) in 0..y, rexp (-(√a * x) ^ 2) = (√a)⁻¹ • ∫ (x : ℝ) in √a * 0..√a * y, rexp (-x ^ 2)
    simp only [mul_pow,sq_sqrt h.le,mul_zero,smul_eq_mul] at this
    --> this : ∫ (x : ℝ) in 0..y, rexp (-(a * x ^ 2)) = (√a)⁻¹ * ∫ (x : ℝ) in 0..√a * y, rexp (-x ^ 2)
    simp only [neg_mul,this,erf,sqrt_div pi_pos.le];field_simp
  refine ((g0 h).sub ⟨(g0 h).i.indicator (measurableSet_Ioo (a:= -L-u) (b:=L-u)),rfl⟩).cg (fun x=>?_) ?_
  --> x : ℝ
  --> ⊢ rexp (-a * x ^ 2) - (Set.Ioo (-L - u) (L - u)).indicator (fun x => rexp (-a * x ^ 2)) x = ou L (x + u) * rexp (-a * x ^ 2)
  · simp only [ou,Set.indicator,Set.mem_Ioo];/-> ⊢ (rexp (-a * x ^ 2) - if -L - u < x ∧ x < L - u then rexp (-a * x ^ 2) else 0) = (if -L < x + u ∧ x + u < L then 0 else 1) * rexp (-a * x ^ 2) -/ grind
  --> ⊢ √(π / a) - ∫ (x : ℝ), (Set.Ioo (-L - u) (L - u)).indicator (fun x => rexp (-a * x ^ 2)) x = … * √(π / a)
  rw [integral_indicator measurableSet_Ioo,←integral_Ioc_eq_integral_Ioo,←intervalIntegral.integral_of_le (by linarith),←intervalIntegral.integral_interval_sub_left (a:=0) (g0 h).i.intervalIntegrable (g0 h).i.intervalIntegrable,e,e];/-> ⊢ √(π / a) - (erf (√a * (L - u)) / 2 * √(π / a) - erf (√a * (-L - u)) / 2 * √(π / a)) = … -/ ring
lemma cbp {a:ℝ} (h:0<a) (s):0<cb a s:=by
  have:0<boys 0 (a*s):=intervalIntegral.intervalIntegral_pos_of_pos (Continuous.intervalIntegrable (by fun_prop) _ _) (fun x=>by simp [exp_pos]) one_pos
  unfold cb;/-> ⊢ 0 < 2 * √a / √π * boys 0 (a * s) -/ positivity
lemma volp {a:ℝ} (h:0<a):0<vol a:=by unfold vol;positivity
lemma sub0 {a:ℝ} (h:0<a) (s:ℝ):∫ t in Set.Ioi (0:ℝ),exp (-red a (t^2)*s)*(√a/√(a+t^2))^3=√π/2*cb a s:=by
  let f (t:ℝ):=t/√(a+t^2)
  have p (t:ℝ):0<a+t^2:=by positivity
  have d t:HasDerivAt f (a/√(a+t^2)^3) t:=((hasDerivAt_id' t).div (((hasDerivAt_pow 2 t).const_add a).sqrt (p t).ne') (by positivity)).congr_deriv (by simp;field_simp;rw [sq_sqrt (p t).le];/-> t : ℝ  ⊢ a + t ^ 2 - t ^ 2 = a -/ ring)
  have im:f '' Set.Ioi 0=Set.Ioo 0 1:=by
    ext u;constructor
    --> u : ℝ  ⊢ u ∈ f '' Set.Ioi 0 → u ∈ Set.Ioo 0 1
    · rintro ⟨t,k,rfl⟩
      --> t : ℝ;  k : t ∈ Set.Ioi 0  ⊢ f t ∈ Set.Ioo 0 1
      exact ⟨div_pos k (by positivity),(div_lt_one (by positivity)).2 (lt_sqrt_of_sq_lt (by linarith))⟩
    --> u : ℝ  ⊢ u ∈ Set.Ioo 0 1 → u ∈ f '' Set.Ioi 0
    rintro ⟨u0,u1⟩
    --> u0 : 0 < u;  u1 : u < 1
    have v:0<1-u^2:=by nlinarith
    refine ⟨u*√(a/(1-u^2)),Set.mem_Ioi.2 (by positivity),?_⟩
    --> ⊢ f (u * √(a / (1 - u ^ 2))) = u
    have:a+(u*√(a/(1-u^2)))^2=a/(1-u^2):=by rw [mul_pow,sq_sqrt (by positivity)];field_simp;/-> ⊢ 1 - u ^ 2 + u ^ 2 = 1 -/ ring
    simp only [f,this];/-> ⊢ u * √(a / (1 - u ^ 2)) / √(a / (1 - u ^ 2)) = u -/ field_simp
  have e:=integral_image_eq_integral_abs_deriv_smul (measurableSet_Ioi (a:=0)) (fun t _=>(d t).hasDerivWithinAt) (strictMono_of_hasDerivAt_pos d fun t=>by positivity).injective.injOn fun u=>√a*exp (-(a*s)*u^2)
  --> e : ∫ (x : ℝ) in f '' Set.Ioi 0, √a * rexp (-(a * s) * x ^ 2) = ∫ (x : ℝ) in Set.Ioi 0, |a / √(a + x ^ 2) ^ 3| • (√a * rexp (-(a * s) * f x ^ 2))
  refine Eq.trans ?_ (e.symm.trans ?_)
  --> ⊢ … = ∫ (x : ℝ) in Set.Ioi 0, |a / √(a + x ^ 2) ^ 3| • (√a * rexp (-(a * s) * f x ^ 2))
  · congr 1;ext t
    --> t : ℝ  ⊢ … = |a / √(a + t ^ 2) ^ 3| • (√a * rexp (-(a * s) * f t ^ 2))
    rw [abs_of_pos (by positivity)];simp only [f,div_pow,sq_sqrt (p t).le,red,smul_eq_mul]
    --> ⊢ rexp (-(a * t ^ 2 / (a + t ^ 2)) * s) * (√a ^ 3 / √(a + t ^ 2) ^ 3) = a / √(a + t ^ 2) ^ 3 * (√a * rexp (-(a * s) * (t ^ 2 / (a + t ^ 2))))
    rw [pow_succ (√a) 2,sq_sqrt h.le];/-> ⊢ … * (a * √a / √(a + t ^ 2) ^ 3) = … -/ ring_nf
  --> ⊢ ∫ (x : ℝ) in f '' Set.Ioi 0, √a * rexp (-(a * s) * x ^ 2) = √π / 2 * cb a s
  simp only [im,cb,boys,mul_zero,pow_zero,one_mul,integral_const_mul,intervalIntegral.integral_of_le zero_le_one,integral_Ioc_eq_integral_Ioo];/-> ⊢ √a * ∫ (a_1 : ℝ) in Set.Ioo 0 1, rexp (-(a * s) * a_1 ^ 2) = √π / 2 * (2 * √a / √π * ∫ (a_1 : ℝ) in Set.Ioo 0 1, rexp (-(a * s) * a_1 ^ 2) ∂volume) -/ field_simp
lemma coul {X:Type} [MeasureSpace X] [SigmaFinite (volume:Measure X)] {f r:X → ℝ} {a c s:ℝ} (h:0<a) (hc:0<c) (mf:Measurable f) (mr:Measurable r) (f0:∀ x,0≤f x) (r0:∀ x,0≤ r x) (H:∀ t:ℝ,0≤t → HI (fun x=>f x*exp (-t*r x^2)) (c*(exp (-red a t*s)*(√a/√(a+t))^3))):HI (fun x=>f x/r x) (c*cb a s):=by
  have k (t:ℝ):=H (t^2) (sq_nonneg t)
  --> k : ∀ (t : ℝ), HI (fun x => f x * rexp (-t ^ 2 * r x ^ 2)) (c * (rexp (-red a (t ^ 2) * s) * (√a / √(a + t ^ 2)) ^ 3))
  have e:∫ t in Set.Ioi (0:ℝ),∫ x,f x*exp (-t^2*r x^2)=c*(√π/2*cb a s):=by simp only [(k _).e,integral_const_mul,sub0 h]
  have p:=cbp h s
  --> p : 0 < cb a s
  have I:Integrable (Function.uncurry fun (t:ℝ) x=>f x*exp (-t^2*r x^2)) ((volume.restrict (Set.Ioi 0)).prod volume):=by
    refine (integrable_prod_iff (Measurable.aestronglyMeasurable (by fun_prop))).2 ⟨.of_forall fun t=>(k t).i,.of_integral_ne_zero ?_⟩
    --> ⊢ ∫ (a : ℝ) in Set.Ioi 0, ∫ (y : X), ‖Function.uncurry (fun t x => f x * rexp (-t ^ 2 * r x ^ 2)) (a, y)‖ ≠ 0
    simp only [Function.uncurry,norm_mul,norm_of_nonneg (f0 _),norm_of_nonneg (exp_pos _).le,e];/-> ⊢ c * (√π / 2 * cb a s) ≠ 0 -/ positivity
  have q x:∫ t in Set.Ioi (0:ℝ),f x*exp (-t^2*r x^2)=√π/2*(f x/r x):=by
    simp only [neg_mul_comm _ (r x^2),mul_comm _ (-r x^2)]
    --> ⊢ ∫ (t : ℝ) in Set.Ioi 0, f x * rexp (-r x ^ 2 * t ^ 2) = √π / 2 * (f x / r x)
    rw [integral_const_mul,integral_gaussian_Ioi,sqrt_div pi_pos.le,sqrt_sq (r0 x)];/-> ⊢ f x * (√π / r x / 2) = √π / 2 * (f x / r x) -/ ring
  rw [integral_integral_swap I] at e
  --> e : ∫ (y : X), ∫ (x : ℝ) in Set.Ioi 0, f y * rexp (-x ^ 2 * r y ^ 2) = c * (√π / 2 * cb a s)
  simp only [q] at e;rw [integral_const_mul,mul_left_comm c] at e
  --> e : √π / 2 * ∫ (a : X), f a / r a = √π / 2 * (c * cb a s)
  have e:=mul_left_cancel₀ (by positivity) e
  --> e : ∫ (a : X), f a / r a = c * cb a s
  exact ⟨.of_integral_ne_zero (by rw [e];positivity),e⟩
lemma coul1 {a:ℝ} (h:0<a) (A B:Space):HI (fun x=>ga a A x/‖x-B‖) (vol a*cb a (‖A-B‖^2)):=
  coul h (volp h) (by unfold ga;fun_prop) (by fun_prop) (fun _=>(gap ..).le) (fun _=>norm_nonneg _) fun t k=>(ga2 (a:=a) (b:=t) (by positivity) A B).cg (fun _=>rfl) (by simp only [ga,norm_sub_rev B A,vol,sqrt_div pi_pos.le];/-> ⊢ rexp (-red a t * ‖A - B‖ ^ 2) * (√π / √(a + t)) ^ 3 = (√π / √a) ^ 3 * (rexp (-red a t * ‖A - B‖ ^ 2) * (√a / √(a + t)) ^ 3) -/ field_simp)
lemma coul2 {a b:ℝ} (h:0<a) (k:0<b) (A B:Space):HI (fun z:Space×Space=>ga a A z.1*ga b B z.2/‖z.2-z.1‖) (vol a*vol b*cb (red a b) (‖A-B‖^2)):=by
  refine coul (by unfold red;positivity) (mul_pos (volp h) (volp k)) (by unfold ga;fun_prop) (by fun_prop) (fun _=>by unfold ga;positivity) (fun _=>norm_nonneg _) fun t l=>?_
  --> t : ℝ;  l : 0 ≤ t
  --> ⊢ HI (fun x => ga a A x.1 * ga b B x.2 * rexp (-t * ‖x.2 - x.1‖ ^ 2)) (vol a * vol b * (rexp (-red (red a b) t * ‖A - B‖ ^ 2) * (√(red a b) / √(red a b + t)) ^ 3))
  have u x:=(ga2 (a:=b) (b:=t) (by positivity) B x).mul (ga a A x)
  --> u : ∀ (x : Space), HI (fun x_1 => ga a A x * (ga b B x_1 * ga t x x_1)) (ga a A x * (ga (red b t) B x * vol (b + t)))
  have v:HI (fun x=>∫ y,ga a A x*(ga b B y*ga t x y)) _:=((ga2 (a:=a) (b:=red b t) (by unfold red;positivity) A B).mul (vol (b+t))).cg (fun x=>by rw [(u x).e];ring) rfl
  --> v : HI (fun x => ∫ (y : Space), ga a A x * (ga b B y * ga t x y)) (vol (b + t) * (ga (red a (red b t)) A B * vol (a + red b t)))
  have I:Integrable fun z:Space×Space=>ga a A z.1*(ga b B z.2*ga t z.1 z.2):=(integrable_prod_iff (by unfold ga;fun_prop)).2 ⟨.of_forall fun x=>(u x).i,by simpa only [norm_mul,norm_of_nonneg (gap _ _ _).le] using v.i⟩
  refine (HI.mk I ((integral_prod _ I).trans v.e)).cg (fun _=>(mul_assoc ..).symm) ?_
  --> ⊢ vol (b + t) * (ga (red a (red b t)) A B * vol (a + red b t)) = vol a * vol b * …
  have e:red a (red b t)=red (red a b) t:=by unfold red;field_simp;/-> ⊢ t * (a * b + t * (a + b)) = t * (a * (b + t) + b * t) -/ ring
  have w:vol (b+t)*vol (a+red b t)=vol a*vol b*(√(red a b)/√(red a b+t))^3:=by
    simp only [vol,←mul_pow,red];congr 1
    --> ⊢ √(π / (b + t)) * √(π / (a + b * t / (b + t))) = √(π / a) * √(π / b) * (√(a * b / (a + b)) / √(a * b / (a + b) + t))
    rw [←sqrt_div (by positivity),←sqrt_mul (by positivity),←sqrt_mul (by positivity),←sqrt_mul (by positivity)];congr 1;field_simp;/-> ⊢ b * a + t * (a + b) = (b + t) * a + b * t -/ ring
  rw [e,mul_left_comm,w,ga,norm_sub_rev B A];/-> ⊢ … * (vol a * vol b * (√(red a b) / √(red a b + t)) ^ 3) = vol a * vol b * (rexp (-red (red a b) t * ‖A - B‖ ^ 2) * (√(red a b) / √(red a b + t)) ^ 3) -/ ring
def bf (p:ℕ):=ga (al p) (.toLp 2 fun d=>ce p d)
def bd (d:Fin 3) (p:ℕ) (x:Space):= -2*al p*(x d-ce p d)*bf p x
def Pc (p q:ℕ):Space:=.toLp 2 fun d=>pc p q d
def vn (x:Space):=∑ a∈range 2,Z a/‖x-Nu a‖
def oo (x:Space):=∑ d:Fin 3,ou (LL d) (x d)
def k2 (z:Space×Space):=1/‖z.2-z.1‖/2+oo z.1*vn z.2
section
variable {p q r s:ℕ} (h:0<al p+al q)
include h
lemma bfm (x):bf p x*bf q x=SS p q/vol (al p+al q)*ga (al p+al q) (Pc p q) x:=by
  rw [bf,bf,gam h,SS,mul_div_cancel_right₀ _ (volp h).ne'];congr 1
  --> ⊢ ga (red (al p) (al q)) (WithLp.toLp 2 fun d => ce q ↑d) (WithLp.toLp 2 fun d => ce p ↑d) = rexp (-red (al p) (al q) * ∑ d ∈ range 3, (ce p d - ce q d) ^ 2)
  · simp [ga,nsq,sum_range]
  --> ⊢ ga (al p + al q) ((al p + al q)⁻¹ • ((al p • WithLp.toLp 2 fun d => ce p ↑d) + al q • WithLp.toLp 2 fun d => ce q ↑d)) x = ga (al p + al q) (Pc p q) x
  congr 1;ext d;simp [Pc,pc];/-> d : Fin 3  ⊢ (al p + al q)⁻¹ * (al p * ce p ↑d) + (al p + al q)⁻¹ * (al q * ce q ↑d) = (al p * ce p ↑d + al q * ce q ↑d) / (al p + al q) -/ ring
lemma bfw {w:Space → ℝ} {v} (k:HI (fun x=>w x*ga (al p+al q) (Pc p q) x) (v*vol (al p+al q))):HI (fun x=>w x*(bf p x*bf q x)) (SS p q*v):=
  (k.mul (SS p q/vol (al p+al q))).cg (fun x=>by rw [bfm h];ring) (by have:=volp h;/-> this : 0 < vol (al p + al q)  ⊢ SS p q / vol (al p + al q) * (v * vol (al p + al q)) = SS p q * v -/ field_simp)
lemma iS:HI (fun x=>bf p x*bf q x) (SS p q):=by simpa using bfw h ((gai h _).mul 1)
lemma iV:HI (fun x=>vn x*(bf p x*bf q x)) (Vn p q):=by
  simp only [vn,sum_mul]
  --> ⊢ HI (fun x => ∑ i ∈ range 2, Z i / ‖x - Nu i‖ * (bf p x * bf q x)) (Vn p q)
  exact HI.sum _ fun a _=>((bfw h (w:=fun x=>1/‖x-Nu a‖) ((coul1 h (Pc p q) (Nu a)).cg (fun x=>by ring) (mul_comm _ _))).mul (Z a)).cg (fun x=>by ring) (by simp [nsq,sum_range,Pc,Nu])
lemma LLb (d):2.85≤LL d:=by unfold LL;/-> ⊢ 2.85 ≤ if d = 0 then 2.85 else if d = 1 then 4.05 else 4.75 -/ split_ifs <;> norm_num
lemma iO:HI (fun x=>oo x*(bf p x*bf q x)) (On p q):=by
  simp only [oo,sum_mul,On,sum_range]
  --> ⊢ HI (fun x => ∑ i, ou (LL ↑i) (x.ofLp i) * (bf p x * bf q x)) (∑ i, SS p q * (1 - (erf (√(al p + al q) * (LL ↑i - pc p q ↑i)) - erf (√(al p + al q) * (-LL ↑i - pc p q ↑i))) / 2))
  exact HI.sum _ fun d _=>bfw h ((gax h (Pc p q) d (g2 h (L:=LL d) (by linarith [LLb h d]) (Pc p q d))).cg (by simp) rfl)
lemma iK (d):HI (fun x=>bd d p x*bd d q x) (Kn d p q):=
  ((bfw h (gax h (Pc p q) d (g1 h (pc p q d-ce p d) (pc p q d-ce q d)))).mul (4*al p*al q)).cg (fun x=>by simp [bd,Pc];ring) (by unfold Kn;/-> ⊢ 4 * al p * al q * (SS p q * (1 / (2 * (al p + al q)) + (pc p q ↑d - ce p ↑d) * (pc p q ↑d - ce q ↑d))) = 4 * al p * al q * SS p q * (1 / (2 * (al p + al q)) + (pc p q ↑d - ce p ↑d) * (pc p q ↑d - ce q ↑d)) -/ ring)
lemma iE (k:0<al r+al s):HI (fun z=>k2 z*((bf p z.1*bf q z.1)*(bf r z.2*bf s z.2))) (En p q r s):=by
  have a:HI (fun z:Space×Space=>oo z.1*(bf p z.1*bf q z.1)*(vn z.2*(bf r z.2*bf s z.2))) (On p q*Vn r s):=⟨(iO h).i.mul_prod (iV k).i,by rw [←(iO h).e,←(iV k).e,←integral_prod_mul];/-> ⊢ ∫ (x : Space × Space), oo x.1 * (bf p x.1 * bf q x.1) * (vn x.2 * (bf r x.2 * bf s x.2)) = ∫ (z : Space × Space), oo z.1 * (bf p z.1 * bf q z.1) * (vn z.2 * (bf r z.2 * bf s z.2)) ∂volume.prod volume -/ rfl⟩
  refine (((coul2 h k (Pc p q) (Pc r s)).mul (SS p q/vol (al p+al q)*(SS r s/vol (al r+al s))/2)).add a).cg (fun z=>by rw [bfm h,bfm k,k2];ring) ?_
  --> ⊢ SS p q / vol (al p + al q) * (SS r s / vol (al r + al s)) / 2 * (vol (al p + al q) * vol (al r + al s) * cb (red (al p + al q) (al r + al s)) (‖Pc p q - Pc r s‖ ^ 2)) + On p q * Vn r s = En p q r s
  have:=volp h;have:=volp k
  --> this✝ : 0 < vol (al p + al q);  this : 0 < vol (al r + al s)
  simp [En,nsq,sum_range,Pc];/-> ⊢ … * (… * cb (red (al p + al q) (al r + al s)) (∑ d, (pc p q ↑d - pc r s ↑d) ^ 2)) = SS p q * SS r s * cb (red (al p + al q) (al r + al s)) (∑ i, (pc p q ↑i - pc r s ↑i) ^ 2) / 2 -/ field_simp
end
end
noncomputable section
open MeasureTheory Finset Real
section
variable {n:ℕ}
lemma HI.prod {X Y:Type} [MeasureSpace X] [MeasureSpace Y] [SigmaFinite (volume:Measure X)] [SigmaFinite (volume:Measure Y)] {f:X → ℝ} {g:Y → ℝ} {a b} (h:HI f a) (k:HI g b):HI (fun z:X×Y=>f z.1*g z.2) (a*b):=⟨h.i.mul_prod k.i,by rw [←h.e,←k.e,←integral_prod_mul];rfl⟩
lemma HI.mp {X Y:Type} [MeasureSpace X] [MeasureSpace Y] {f:Y → ℝ} {a} (h:HI f a) {e:X ≃ᵐ Y} (m:MeasurePreserving e):HI (fun x=>f (e x)) a:=⟨m.integrable_comp_of_integrable h.i,(m.integral_comp' _).trans h.e⟩
lemma pi2 {i j:Fin n} (ne:i≠j) {w:Space×Space → ℝ} {v} {f:Fin n → Space → ℝ} {a:Fin n → ℝ} (h:∀ k,HI (f k) (a k)) (k:HI (fun z=>w z*(f i z.1*f j z.2)) v):HI (fun x:Cf n=>w (x i,x j)*∏ k,f k (x k)) (v*∏ k∈({i,j}:Finset _)ᶜ,a k):=by
  let s:=({i,j}:Finset _)ᶜ
  let e:Fin 2 ⊕ s ≃ Fin n:=Equiv.ofBijective (Sum.elim ![i,j] Subtype.val) ⟨Function.Injective.sumElim (by intro a b;fin_cases a <;> fin_cases b <;> simp [ne,ne.symm]) Subtype.val_injective (by rintro a ⟨b,h⟩;simp [s] at h;fin_cases a <;> simp <;> grind),fun k=>by
    --> k : Fin n  ⊢ ∃ a, Sum.elim ![i, j] Subtype.val a = k
    by_cases h:k∈s
    --> h : k ∈ s
    · exact ⟨.inr ⟨k,h⟩,rfl⟩
    --> h : k ∉ s
    obtain h|h:i=k ∨ j=k:=by simp [s] at h;/-> h : ¬k = i → k = j -/ grind
    exacts [⟨.inl 0,h⟩,⟨.inl 1,h⟩]⟩
  refine ((((k.mp (volume_preserving_finTwoArrow Space)).prod (HI.pi fun k:s=>h k)).mp (volume_measurePreserving_sumPiEquivProdPi fun _:Fin 2 ⊕ s=>Space)).mp (volume_measurePreserving_piCongrLeft (fun _=>Space) e).symm).cg (fun x=>?_) (by rw [prod_coe_sort s a])
  --> x : Fin n → Space  ⊢ (long)
  rw [←e.prod_comp,Fintype.prod_sum_type,Fin.prod_univ_two];exact mul_assoc _ _ _
abbrev Pm (n:ℕ):=Equiv.Perm (Fin n)
def Gp (n u:ℕ):Finset (Pm n):={p|∀ i,(p i).val<u ↔ i.val<u}
lemma Gm {u} {p:Pm n}:p∈Gp n u ↔ ∀ i,(p i).val<u ↔ i.val<u:=by simp [Gp]
lemma Gs {u} {p:Pm n} (h:p∈Gp n u) (i j):p*Equiv.swap i j∈Gp n u ↔ (i.val<u ↔ j.val<u):=by
  rw [Gm] at *;simp only [Equiv.Perm.mul_apply,h]
  --> h : ∀ (i : Fin n), ↑(p i) < u ↔ ↑i < u
  --> ⊢ (∀ (i_1 : Fin n), ↑((Equiv.swap i j) i_1) < u ↔ ↑i_1 < u) ↔ (↑i < u ↔ ↑j < u)
  exact ⟨fun k=>by simpa using (k i).symm,fun k l=>by rw [Equiv.swap_apply_def];/-> k : ↑i < u ↔ ↑j < u;  l : Fin n  ⊢ ↑(if l = i then j else if l = j then i else l) < u ↔ ↑l < u -/ grind⟩
lemma Gc (n u):(0:ℝ)<(Gp n u).card:=by exact_mod_cast card_pos.2 ⟨1,Gm.2 (by simp)⟩
def Sl (u:ℕ) (f:Fin n → Fin n → Space → ℝ) (x:Cf n):=(√(Gp n u).card)⁻¹*∑ p∈Gp n u,sg p*∏ i,f i (p i) (x i)
lemma Sla (u) (f:Fin n → Space → ℝ):Pauli u (Sl u fun _=>f):=by
  intro i j h s x
  --> i j : Fin n;  h : i ≠ j;  s : ↑i < u ↔ ↑j < u;  x : Fin n → Space
  --> ⊢ Sl u (fun x => f) (x ∘ ⇑(Equiv.swap i j)) = -Sl u (fun x => f) x
  rw [Sl,Sl,←mul_neg,←sum_neg_distrib];congr 1
  --> ⊢ ∑ p ∈ Gp n u, sg p * ∏ i_1, f (p i_1) ((x ∘ ⇑(Equiv.swap i j)) i_1) = ∑ x_1 ∈ Gp n u, -(sg x_1 * ∏ i, f (x_1 i) (x i))
  refine sum_nbij' (·*Equiv.swap i j) (·*Equiv.swap i j) (fun p h=>(Gs h i j).2 s) (fun p h=>(Gs h i j).2 s) (by simp) (by simp) fun p _=>?_
  --> p : Pm n;  x✝ : p ∈ Gp n u
  --> ⊢ … = -(sg (p * Equiv.swap i j) * ∏ i_1, f ((p * Equiv.swap i j) i_1) (x i_1))
  rw [sgm,sgs h,←Equiv.prod_comp (Equiv.swap i j)];/-> ⊢ sg p * ∏ i_1, f (p ((Equiv.swap i j) i_1)) ((x ∘ ⇑(Equiv.swap i j)) ((Equiv.swap i j) i_1)) = -(sg p * -1 * …) -/ simp
def Av (u:ℕ) (v:Pm n → ℝ):=(∑ p∈Gp n u,v p)/(Gp n u).card
lemma Avs (u) {ι:Type} (s:Finset ι) (v:ι → Pm n → ℝ):∑ i∈s,Av u (v i)=Av u fun p=>∑ i∈s,v i p:=by simp only [Av,←sum_div];/-> ⊢ (∑ i ∈ s, ∑ p ∈ Gp n u, v i p) / ↑(#(Gp n u)) = (∑ x ∈ Gp n u, ∑ i ∈ s, v i x) / ↑(#(Gp n u)) -/ rw [sum_comm]
lemma Avc (u c):Av (n:=n) u (fun _=>c)=c:=by rw [Av,sum_const,nsmul_eq_mul,mul_div_cancel_left₀ _ (Gc n u).ne']
lemma Sli {u} {f:Fin n → Fin n → Space → ℝ} {w:Cf n → ℝ} {m:Pm n → Pm n → ℝ} {v:Pm n → ℝ} (h:∀ p q:Pm n,(∀ k,(p k).val<u ↔ (q k).val<u) → HI (fun x=>w x*∏ i,(f i (p i) (x i)*f i (q i) (x i))) (m p q)) (k:∀ p∈Gp n u,∑ q∈Gp n u,sg p*sg q*m p q=v p):HI (fun x=>w x*Sl u f x^2) (Av u v):=by
  refine ((HI.sum (Gp n u) fun p a=>HI.sum (Gp n u) fun q b=>(h p q fun k=>(Gm.1 a k).trans (Gm.1 b k).symm).mul (sg p*sg q)).div (Gp n u).card).cg (fun x=>?_) (by rw [sum_congr rfl k,Av])
  --> x : Cf n
  --> ⊢ (∑ i ∈ Gp n u, ∑ i_1 ∈ Gp n u, sg i * sg i_1 * (w x * ∏ i_2, f i_2 (i i_2) (x i_2) * f i_2 (i_1 i_2) (x i_2))) / ↑(#(Gp n u)) = w x * Sl u f x ^ 2
  rw [Sl,mul_pow,inv_pow,sq_sqrt (Gc n u).le,sq,sum_mul_sum]
  --> ⊢ … = w x * ((↑(#(Gp n u)))⁻¹ * ∑ i ∈ Gp n u, ∑ j ∈ Gp n u, (sg i * ∏ i_1, f i_1 (i i_1) (x i_1)) * (sg j * ∏ i, f i (j i) (x i)))
  simp only [mul_sum,sum_div,prod_mul_distrib];congr! 2;/-> x✝¹ : Pm n;  a✝¹ : x✝¹ ∈ Gp n u;  x✝ : Pm n;  a✝ : x✝ ∈ Gp n u  ⊢ sg x✝¹ * sg x✝ * (w x * ((∏ x_1, f x_1 (x✝¹ x_1) (x x_1)) * ∏ x_1, f x_1 (x✝ x_1) (x x_1))) / ↑(#(Gp n u)) = w x * ((↑(#(Gp n u)))⁻¹ * ((sg x✝¹ * ∏ i, f i (x✝¹ i) (x i)) * (sg x✝ * ∏ i, f i (x✝ i) (x i)))) -/ ring
lemma pe1 {p q:Pm n} (i) (h:∀ k,k≠i → p k=q k):p=q:=by
  refine Equiv.ext fun k=>?_
  --> k : Fin n  ⊢ p k = q k
  obtain ⟨l,e⟩:=q.surjective (p i)
  --> l : Fin n;  e : q l = p i
  have:=p.injective.eq_iff (a:=l) (b:=i)
  --> this : p l = p i ↔ l = i
  grind
variable {f:Fin n → Space → ℝ} (u:ℕ) (o:∀ k l:Fin n,(k.val<u ↔ l.val<u) → HI (fun x=>f k x*f l x) (if k=l then 1 else 0))
include o
lemma Sl1 {g:Fin n → Space → ℝ} {w:Space → ℝ} {m:Fin n → Fin n → ℝ} (h:∀ k l,HI (fun x=>w x*(g k x*g l x)) (m k l)):HI (fun x:Cf n=>∑ i,w (x i)*Sl u (fun j=>if j=i then g else f) x^2) (∑ k,m k k):=by
  refine (HI.sum univ (a:=fun i=>Av u fun p=>m (p i) (p i)) fun i _=>?_).cg (fun _=>rfl) (by simp only [Avs,fun p:Pm n=>Equiv.sum_comp p fun k=>m k k,Avc])
  --> i : Fin n;  x✝ : i ∈ univ
  --> ⊢ HI (fun x => w (x i) * Sl u (fun j => if j = i then g else f) x ^ 2) (Av u fun p => m (p i) (p i))
  refine Sli (m:=fun p q=>∏ k,if k=i then m (p k) (q k) else if p k=q k then 1 else 0) (fun p q z=>?_) fun p hp=>?_
  --> p q : Pm n;  z : ∀ (k : Fin n), ↑(p k) < u ↔ ↑(q k) < u
  --> ⊢ HI (fun x => w (x i) * ∏ i_1, (if i_1 = i then g else f) (p i_1) (x i_1) * (if i_1 = i then g else f) (q i_1) (x i_1)) (∏ k, if k = i then m (p k) (q k) else if p k = q k then 1 else 0)
  · refine (HI.pi (f:=fun k x=>(if k=i then w x else 1)*((if k=i then g else f) (p k) x*(if k=i then g else f) (q k) x)) fun k=>?_).cg (fun x=>by rw [prod_mul_distrib];simp) rfl
    --> k : Fin n
    --> ⊢ HI (fun x => (if k = i then w x else 1) * ((if k = i then g else f) (p k) x * (if k = i then g else f) (q k) x)) (if k = i then m (p k) (q k) else if p k = q k then 1 else 0)
    by_cases e:k=i <;> simp only [e,if_true,if_false,one_mul,h,o _ _ (z _)]
  --> p : Pm n;  hp : p ∈ Gp n u
  --> ⊢ (∑ q ∈ Gp n u, sg p * sg q * ∏ k, if k = i then m (p k) (q k) else if p k = q k then 1 else 0) = m (p i) (p i)
  rw [sum_eq_single_of_mem p hp fun q _ ne=>?_]
  --> ⊢ (sg p * sg p * ∏ k, if k = i then m (p k) (p k) else if p k = p k then 1 else 0) = m (p i) (p i)
  · simp [sg2]
  --> q : Pm n;  x✝ : q ∈ Gp n u;  ne : q ≠ p
  --> ⊢ (sg p * sg q * ∏ k, if k = i then m (p k) (q k) else if p k = q k then 1 else 0) = 0
  obtain ⟨k,a,b⟩:∃ k,k≠i ∧ p k≠q k:=by by_contra! z;/-> z : ∀ (k : Fin n), k ≠ i → p k = q k  ⊢ False -/ exact ne (pe1 i z).symm
  rw [prod_eq_zero (mem_univ k) (by simp [a,b]),mul_zero]
lemma Sl2 {w:Space×Space → ℝ} {m:Fin n → Fin n → Fin n → Fin n → ℝ} (h:∀ a b c d,HI (fun z=>w z*((f a z.1*f b z.1)*(f c z.2*f d z.2))) (m a b c d)):HI (fun x:Cf n=>∑ i,∑ j∈univ.erase i,w (x i,x j)*Sl u (fun _=>f) x^2) (∑ k,∑ l,(m k k l l-if (k.val<u ↔ l.val<u) then m k l l k else 0)):=by
  let v (k l:Fin n):=m k k l l-if (k.val<u ↔ l.val<u) then m k l l k else 0
  refine (HI.sum univ fun i _=>HI.sum (univ.erase i) (a:=fun j=>Av u fun p=>v (p i) (p j)) fun j hj=>?_).cg (fun _=>rfl) ?_
  swap
  --> ⊢ (∑ i, ∑ i_1 ∈ univ.erase i, Av u fun p => v (p i) (p i_1)) = ∑ k, …
  · simp only [Avs];refine Eq.trans ?_ (Avc (n:=n) u _);congr 1;ext p
    --> p : Pm n
    --> ⊢ ∑ i, ∑ i_1 ∈ univ.erase i, v (p i) (p i_1) = ∑ k, ∑ l, (m k k l l - if ↑k < u ↔ ↑l < u then m k l l k else 0)
    refine Fintype.sum_equiv p _ _ fun i=>?_
    --> i : Fin n  ⊢ … = ∑ l, (m (p i) (p i) l l - if ↑(p i) < u ↔ ↑l < u then m (p i) l l (p i) else 0)
    rw [sum_erase _ (by simp [v])];/-> ⊢ ∑ x, v (p i) (p x) = ∑ l, (m (p i) (p i) l l - if ↑(p i) < u ↔ ↑l < u then m (p i) l l (p i) else 0) -/ exact Equiv.sum_comp p (v (p i))
  --> i : Fin n;  x✝ : i ∈ univ;  j : Fin n;  hj : j ∈ univ.erase i
  --> ⊢ HI (fun x => w (x i, x j) * Sl u (fun x => f) x ^ 2) (Av u fun p => v (p i) (p j))
  have ne:=(ne_of_mem_erase hj).symm
  --> ne : i ≠ j
  refine Sli (fun p q z=>pi2 ne (fun k=>o (p k) (q k) (z k)) (h _ _ _ _)) fun p hp=>?_
  --> p : Pm n;  hp : p ∈ Gp n u
  --> ⊢ ∑ q ∈ Gp n u, sg p * sg q * (m (p i) (q i) (p j) (q j) * ∏ k ∈ {i, j}ᶜ, if p k = q k then 1 else 0) = v (p i) (p j)
  have pn:p*Equiv.swap i j≠p:=by simp [ne]
  rw [sum_congr rfl (g:=fun q=>(if q=p then m (p i) (p i) (p j) (p j) else 0)-if q=p*Equiv.swap i j then m (p i) (p j) (p j) (p i) else 0) fun q _=>?_]
  --> ⊢ ∑ q ∈ Gp n u, ((if q = p then m (p i) (p i) (p j) (p j) else 0) - if q = p * Equiv.swap i j then m (p i) (p j) (p j) (p i) else 0) = v (p i) (p j)
  · simp only [sum_sub_distrib,sum_ite_eq',hp,if_true,Gs hp,v,Gm.1 hp]
  --> q : Pm n;  x✝ : q ∈ Gp n u
  --> ⊢ … = (if q = p then m (p i) (p i) (p j) (p j) else 0) - if q = p * Equiv.swap i j then m (p i) (p j) (p j) (p i) else 0
  by_cases a:q=p
  --> a : q = p
  · simp [a,sg2,ne]
  --> a : ¬q = p
  by_cases b:q=p*Equiv.swap i j
  --> b : q = p * Equiv.swap i j
  · rw [if_neg a,if_pos b,b,prod_eq_one fun k hk=>by simp at hk;/-> k : Fin n;  hk : ¬k = i ∧ ¬k = j  ⊢ (if p k = (p * Equiv.swap i j) k then 1 else 0) = 1 -/ simp [Equiv.swap_apply_def,hk]]
    --> ⊢ sg p * sg (p * Equiv.swap i j) * (m (p i) ((p * Equiv.swap i j) i) (p j) ((p * Equiv.swap i j) j) * 1) = 0 - m (p i) (p j) (p j) (p i)
    simp [sgm,sgs ne,sg2]
  --> b : ¬q = p * Equiv.swap i j
  obtain ⟨k,c,d,e⟩:∃ k,k≠i ∧ k≠j ∧ p k≠q k:=by
    by_contra! z
    --> z : ∀ (k : Fin n), k ≠ i → k ≠ j → p k = q k  ⊢ False
    obtain ⟨l,e⟩:=p.surjective (q i)
    --> l : Fin n;  e : p l = q i
    obtain c|c:l=i ∨ l=j:=by have:=q.injective.eq_iff (a:=l) (b:=i);clear * - this z e;/-> this : q l = q i ↔ l = i -/ grind
    · exact a (pe1 j (by clear * - z e c;/-> ⊢ ∀ (k : Fin n), k ≠ j → q k = p k -/ grind))
    · exact b (pe1 j (by simp only [Equiv.Perm.mul_apply,Equiv.swap_apply_def];clear * - z e c;/-> ⊢ ∀ (k : Fin n), k ≠ j → q k = p (if k = i then j else if k = j then i else k) -/ grind))
  rw [prod_eq_zero (i:=k) (by simp [c,d]) (if_neg e)];/-> ⊢ sg p * sg q * (m (p i) (q i) (p j) (q j) * 0) = … -/ simp [a,b]
end
lemma cutoff {L:ℝ} (l:0<L):∃ c:ℝ → ℝ,ContDiff ℝ (⊤:ℕ∞) c ∧ ∀ x,c x^2≤1 ∧ (c x≠0 → |x|<L+0.05) ∧ (|x|<L → c x=1) ∧ ∀ a b,(deriv c x*b+c x*a)^2≤a^2+1600*(if |x|<L then 0 else 1)*b^2:=by
  let B:ContDiffBump (0.5:ℝ):=⟨0.4,0.5,by norm_num,by norm_num⟩
  let g:=B.normed volume
  have gb x:g x≤1.25:=(B.normed_le_div_measure_closedBall_rIn volume x).trans (by norm_num [B,Measure.real,Real.volume_closedBall])
  have sp:Function.support g=Set.Ioo 0 1:=by rw [B.support_normed_eq,Real.ball_eq_Ioo];/-> ⊢ Set.Ioo (0.5 - B.rOut) (0.5 + B.rOut) = Set.Ioo 0 1 -/ norm_num [B]
  have gz x (h:x∉Set.Ioo 0 1):g x=0:=by rwa [←sp,Function.notMem_support] at h
  let s x:=∫ t in 0..x,g t
  have d x:HasDerivAt s (g x) x:=(B.continuous_normed.integral_hasStrictDerivAt 0 x).hasDerivAt
  have sm:ContDiff ℝ (⊤:ℕ∞) s:=contDiff_infty_iff_deriv.2 ⟨fun x=>(d x).differentiableAt,by rw [funext fun x=>(d x).deriv];/-> ⊢ ContDiff ℝ (↑⊤) g -/ exact B.contDiff_normed⟩
  have s0 x (h:x≤0):s x=0:=(intervalIntegral.integral_congr (g:=fun _=>0) fun t k=>gz t fun z=>by rw [Set.uIcc_of_ge h] at k;linarith [k.2,z.1]).trans (by simp)
  have s1 x (h:1≤x):s x=1:=(intervalIntegral.integral_eq_integral_of_support_subset (by rw [sp];exact fun t k=>⟨k.1,k.2.le.trans h⟩)).trans B.integral_normed
  obtain ⟨w,hw⟩:∃ w,w=0.1*L+0.0025:=⟨_,rfl⟩
  have w0:0<w:=by linarith
  let y (x:ℝ):=((L+0.05)-|x|)/0.05
  have y1 x (h:|x|<L):1≤y x:=by simp only [y];rw [le_div_iff₀ (by norm_num)];/-> ⊢ 1 * 5e-2 ≤ L + 5e-2 - |x| -/ linarith
  let t (x:ℝ):=π/2*(s (20*(L-x)+1)+s (20*(L+x)+1)-1)
  refine ⟨fun x=>sin (t x),by clear_value s;simp only [t];fun_prop,fun x=>⟨sin_sq_le_one _,fun h=>?_,fun h=>?_,fun a b=>?_⟩⟩
  --> x : ℝ;  h : (fun x => sin (t x)) x ≠ 0  ⊢ |x| < L + 5e-2
  · contrapose! h
    --> h : L + 5e-2 ≤ |x|  ⊢ sin (t x) = 0
    rcases le_abs.1 h with k|k
    --> k : L + 5e-2 ≤ x
    · simp [t,s0 (20*(L-x)+1) (by linarith),s1 (20*(L+x)+1) (by linarith)]
    --> k : L + 5e-2 ≤ -x
    · simp [t,s1 (20*(L-x)+1) (by linarith),s0 (20*(L+x)+1) (by linarith)]
  --> x : ℝ;  h : |x| < L  ⊢ (fun x => sin (t x)) x = 1
  · rw [abs_lt] at h;/-> h : -L < x ∧ x < L -/ simp [t,s1 (20*(L-x)+1) (by linarith),s1 (20*(L+x)+1) (by linarith)]
  --> x a b : ℝ  ⊢ (deriv (fun x => sin (t x)) x * b + (fun x => sin (t x)) x * a) ^ 2 ≤ …
  have D:HasDerivAt t (10*π*(g (20*(L+x)+1)-g (20*(L-x)+1))) x:=(((((d _).comp x ((((hasDerivAt_id' x).const_sub L).const_mul 20).add_const 1)).add ((d _).comp x ((((hasDerivAt_id' x).const_add L).const_mul 20).add_const 1))).sub_const 1).const_mul (π/2)).congr_deriv (by ring)
  have e:(10*π*(g (20*(L+x)+1)-g (20*(L-x)+1)))^2≤1600*(if |x|<L then 0 else 1):=by
    split_ifs with h
    --> h : |x| < L  ⊢ (10 * π * (g (20 * (L + x) + 1) - g (20 * (L - x) + 1))) ^ 2 ≤ 1600 * 0
    · rw [abs_lt] at h;rw [gz _ fun k=>by linarith [k.2],gz _ fun k=>by linarith [k.2]];/-> h : -L < x ∧ x < L  ⊢ (10 * π * (0 - 0)) ^ 2 ≤ 1600 * 0 -/ simp
    --> h : ¬|x| < L  ⊢ (10 * π * (g (20 * (L + x) + 1) - g (20 * (L - x) + 1))) ^ 2 ≤ 1600 * 1
    have p x:0≤g x:=B.nonneg_normed x
    have q u v:(g u-g v)^2≤1.25^2:=by apply sq_le_sq' <;> linarith [p u,p v,gb u,gb v]
    rw [mul_pow];grw [q,pi_lt_d2];/-> ⊢ (10 * 3.15) ^ 2 * 1.25 ^ 2 ≤ 1600 * 1 -/ norm_num
  rw [D.sin.deriv];grw [←e]
  --> ⊢ (cos (t x) * (10 * π * (g (20 * (L + x) + 1) - g (20 * (L - x) + 1))) * b + (fun x => sin (t x)) x * a) ^ 2 ≤ a ^ 2 + (10 * π * (g (20 * (L + x) + 1) - g (20 * (L - x) + 1))) ^ 2 * b ^ 2
  generalize 10*π*_=v
  --> v : ℝ  ⊢ (cos (t x) * v * b + (fun x => sin (t x)) x * a) ^ 2 ≤ a ^ 2 + v ^ 2 * b ^ 2
  have:=congrArg (·*(a^2+v^2*b^2)) (sin_sq_add_cos_sq (t x))
  --> this : (sin (t x) ^ 2 + cos (t x) ^ 2) * (a ^ 2 + v ^ 2 * b ^ 2) = 1 * (a ^ 2 + v ^ 2 * b ^ 2)
  nlinarith only [this,sq_nonneg (cos (t x)*a-sin (t x)*v*b)]
end
noncomputable section
open MeasureTheory Finset Real Numerics
lemma Rb (a):2≤R a ∧ R a≤2.2:=by unfold R;/-> ⊢ (2 ≤ if a = 0 then 2.2 else 2.028) ∧ (if a = 0 then 2.2 else 2.028) ≤ 2.2 -/ split_ifs <;> norm_num
lemma Rp (a):0<R a:=by linarith [Rb a]
lemma Zp (a):0<Z a:=by unfold Z;/-> ⊢ 0 < if a = 0 then 24 else 17 -/ positivity
lemma rp (a j):0<rr a j:=by have:=Rp a;unfold rr;/-> this : 0 < R a  ⊢ 0 < R a * ((↑j + 6000) / 206000) ^ 3 -/ positivity
lemma rm (a):StrictMono (rr a):=fun i j h=>by have:=Rp a;unfold rr;/-> this : 0 < R a  ⊢ R a * ((↑i + 6000) / 206000) ^ 3 < R a * ((↑j + 6000) / 206000) ^ 3 -/ gcongr
lemma rs (a j):rr a j<rr a (j+1):=rm a (by simp)
lemma rN (a):rr a 200000=R a:=by norm_num [rr]
lemma rZ (a):Z a*rr a 0≤0.4:=by unfold Z rr R;/-> ⊢ (if a = 0 then 24 else 17) * ((if a = 0 then 2.2 else 2.028) * ((↑0 + 6000) / 206000) ^ 3) ≤ 0.4 -/ split_ifs <;> norm_num
def Om (a:ℕ) (r:ℝ):=Ph a r+AA (1-a) (4.228-r)-mu0
@[fun_prop] lemma Phc (a):Continuous (Ph a):=by unfold Ph;/-> ⊢ Continuous fun r => ∑ k ∈ range 37, ∑ i ∈ range (nn k), ∑ j ∈ range 13, co a k i j * rexp (-ex a k i j * r ^ 2) -/ fun_prop
@[fun_prop] lemma Omc (a):Continuous (Om a):=by unfold Om AA;/-> ⊢ Continuous fun r => Ph a r + (-A0 (1 - a) - A1 (1 - a) * rexp (-(A2 (1 - a) * (4.228 - r) ^ 2))) - mu0 -/ fun_prop
def wr (a l:ℕ) (r:ℝ):=r^2*Om a r-Z a*r+0.4995*(l*(l+1))
lemma AAm (H:Facts) {a} (h:a<2) {x y} (p:0≤x) (l:x≤y):AA a x≤AA a y:=by
  obtain ⟨_,_,_⟩:=H.2.2.2.1 a h
  --> left✝¹ : 0 ≤ A1 a;  left✝ : 0 ≤ A2 a
  --> right✝ : 0 ≤ low a 0 (rr a 0) + AA (1 - a) (4.228 - rr a 0) - mu0 ∧ ∀ j < 1500, AA a (ro a (j + 1)) ≤ low a (ro a j) (ro a (j + 1)) - Z a / ro a j
  unfold AA;/-> ⊢ -A0 a - A1 a * rexp (-(A2 a * x ^ 2)) ≤ -A0 a - A1 a * rexp (-(A2 a * y ^ 2)) -/ gcongr
lemma Om0 (H:Facts) {a} (h:a<2) {r} (p:0≤ r) (l:r≤ rr a 0):0≤Om a r:=by
  have:=AAm H (a:=1-a) (by omega) (x:=4.228-rr a 0) (y:=4.228-r) (by linarith [rN a,Rb a,rm a (show 0<200000 by simp)]) (by linarith)
  --> this : AA (1 - a) (4.228 - rr a 0) ≤ AA (1 - a) (4.228 - r)
  unfold Om;/-> ⊢ 0 ≤ Ph a r + AA (1 - a) (4.228 - r) - mu0 -/ linarith [(H.2.2.2.1 a h).2.2.1,lowle a le_rfl p l]
lemma VVl (H:Facts) (c) {j r} (h:j<200000) (p:rr (c/4) j≤ r) (l:r≤ rr (c/4) (j+1)):r^2*VV c j≤wr (c/4) (c%4) r:=by
  have m:=(rm (c/4)).monotone
  --> m : Monotone (rr (c / 4))
  have r0:=(rp _ _).trans_le p
  --> r0 : 0 < r
  have a:=AAm H (a:=1-c/4) (by omega) (x:=4.228-rr (c/4) (j+1)) (y:=4.228-r) (by linarith [rN (c/4),Rb (c/4),m (show j+1≤200000 from h)]) (by linarith)
  --> a : AA (1 - c / 4) (4.228 - rr (c / 4) (j + 1)) ≤ AA (1 - c / 4) (4.228 - r)
  have b:lw (c/4) (j/25)≤Ph (c/4) r:=lowle _ (rp _ _).le ((m (by omega)).trans p) (l.trans (m (by omega)))
  have:=Zp (c/4);have:=rp (c/4) j
  --> this✝ : 0 < Z (c / 4);  this : 0 < rr (c / 4) j
  have:VV c j≤Om (c/4) r-Z (c/4)/r+0.4995*((c%4:ℕ)*((c%4:ℕ)+1))/r^2:=by unfold VV Om;/-> ⊢ lw (c / 4) (j / 25) + AA (1 - c / 4) (4.228 - rr (c / 4) (j + 1)) - mu0 - Z (c / 4) / rr (c / 4) j + … / rr (c / 4) (j + 1) ^ 2 ≤ Ph (c / 4) r + AA (1 - c / 4) (4.228 - r) - mu0 - Z (c / 4) / r + 0.4995 * (↑(c % 4) * (↑(c % 4) + 1)) / r ^ 2 -/ gcongr
  grw [this];apply le_of_eq;unfold wr;/-> ⊢ r ^ 2 * (Om (c / 4) r - Z (c / 4) / r + 0.4995 * (↑(c % 4) * (↑(c % 4) + 1)) / r ^ 2) = r ^ 2 * Om (c / 4) r - Z (c / 4) * r + 0.4995 * (↑(c % 4) * (↑(c % 4) + 1)) -/ field_simp
lemma ftc {f d g:ℝ → ℝ} {a b} (l:a≤b) (h:∀ x,HasDerivAt f (d x) x) (c:Continuous g) (k:∀ x,a≤x → x≤b → d x≤g x):f b-f a≤∫ x in a..b,g x:=
  intervalIntegral.sub_le_integral_of_hasDeriv_right_of_le l (fun x _=>(h x).continuousAt.continuousWithinAt) (fun x _=>(h x).hasDerivWithinAt) c.integrableOn_Icc fun x h=>k x h.1.le h.2.le
lemma psdu {n M} (h:psd n M) (v:ℕ → ℝ):0≤∑ i∈range n,∑ j∈range n,v i*v j*M i j:=by
  refine (h fun i=>v i).trans_eq ?_
  simp only [sum_range] <;> congr! 2 <;> ring
def rco (c k:ℕ) (g:ℝ → ℝ):=∑ j∈range 200000,uu c j k*∫ r in rr (c/4) j..rr (c/4) (j+1),r*g r
def ren (a l:ℕ) (g d:ℝ → ℝ) (r:ℝ):=0.4995*r^2*d r^2+wr a l r*g r^2
lemma renc (a l) {g d} (h:Continuous g) (k:Continuous d):Continuous (ren a l g d):=by unfold ren wr;/-> ⊢ Continuous fun r => 0.4995 * r ^ 2 * d r ^ 2 + (r ^ 2 * Om a r - Z a * r + 0.4995 * (↑l * (↑l + 1))) * g r ^ 2 -/ fun_prop
lemma radial (H:Facts) (c) (hc:c<8) {g d:ℝ → ℝ} (D:∀ r,HasDerivAt g (d r) r) (cd:Continuous d):-∑ k∈range 4,lam c k*rco c k g^2≤∫ r in 0..R (c/4),ren (c/4) (c%4) g d r:=by
  have cg:Continuous g:=continuous_iff_continuousAt.2 fun r=>(D r).continuousAt
  have ce:=renc (c/4) (c%4) cg cd
  --> ce : Continuous (ren (c / 4) (c % 4) g d)
  obtain ⟨s,s0,sN,ss⟩:∃ s:ℕ → ℕ → ℝ,(∀ k,s 0 k= -rco c k g) ∧ (∀ k,s 200000 k=0) ∧ ∀ j k,s (j+1) k=s j k+uu c j k*∫ r in rr (c/4) j..rr (c/4) (j+1),r*g r:=
    ⟨fun n k=>(∑ j∈range n,uu c j k*∫ r in rr (c/4) j..rr (c/4) (j+1),r*g r)-rco c k g,by simp,fun k=>sub_self _,fun j k=>by simp only [sum_range_succ];/-> j k : ℕ  ⊢ ((∑ j ∈ range j, uu c j k * ∫ (r : ℝ) in rr (c / 4) j..rr (c / 4) (j + 1), r * g r) + uu c j k * ∫ (r : ℝ) in rr (c / 4) j..rr (c / 4) (j + 1), r * g r) - rco c k g = (∑ j ∈ range j, uu c j k * ∫ (r : ℝ) in rr (c / 4) j..rr (c / 4) (j + 1), r * g r) - rco c k g + uu c j k * ∫ (r : ℝ) in rr (c / 4) j..rr (c / 4) (j + 1), r * g r -/ ring⟩
  let v (j p:ℕ) (r:ℝ):=if p=0 then r*g r else s j (p-1)+uu c j (p-1)*∫ t in rr (c/4) j..r,t*g t
  let B j:=∑ p∈range 5,∑ q∈range 5,P c j p q*(v j p (rr (c/4) j)*v j q (rr (c/4) j))-0.4995*(rr (c/4) j*g (rr (c/4) j)*g (rr (c/4) j))
  have Y r:=(hasDerivAt_id' r).fun_mul (D r)
  --> Y : ∀ (r : ℝ), HasDerivAt (fun i => i * g i) (1 * g r + r * d r) r
  have st j (hj:j∈range 200000):B (j+1)-B j≤∫ r in rr (c/4) j..rr (c/4) (j+1),ren (c/4) (c%4) g d r:=by
    have hj:=mem_range.1 hj
    --> hj : j < 200000
    have hp:=sub_pos.2 (rs (c/4) j)
    --> hp : 0 < rr (c / 4) (j + 1) - rr (c / 4) j
    have dv p r:HasDerivAt (v j p) (if p=0 then 1*g r+r*d r else uu c j (p-1)*(r*g r)) r:=by
      simp only [v];split_ifs
      --> h✝ : p = 0  ⊢ HasDerivAt (fun r => r * g r) (1 * g r + r * d r) r
      exacts [Y r,(((continuous_id.mul cg).integral_hasStrictDerivAt _ r).hasDerivAt.const_mul _).const_add _]
    refine le_trans (le_of_eq ?_) (ftc (rs _ j).le (fun r=>(HasDerivAt.fun_sum (u:=range 5) fun p _=>HasDerivAt.fun_sum (u:=range 5) fun q _=>(((((hasDerivAt_id' r).sub_const (rr (c/4) j)).div_const (rr (c/4) (j+1)-rr (c/4) j)).mul_const (P c (j+1) p q-P c j p q)).const_add (P c j p q)).fun_mul ((dv p r).fun_mul (dv q r))).fun_sub (((Y r).fun_mul (D r)).const_mul (0.4995:ℝ))) ce fun r a b=>?_)
    · simp [B,v,ss,hp.ne']
    --> r : ℝ;  a : rr (c / 4) j ≤ r;  b : r ≤ rr (c / 4) (j + 1)  ⊢ (long)
    have m e he:=psdu (H.2.2.2.2.2.2.1 c hc j hj e he) fun p=>if p=5 then -(g r+r*d r) else v j p r
    --> m : ∀ e < 2, 0 ≤ ∑ i ∈ range 6, ∑ j_1 ∈ range 6, ((if i = 5 then -(g r + r * d r) else v j i r) * if j_1 = 5 then -(g r + r * d r) else v j j_1 r) * MM c j (j + e) i j_1
    --> ⊢ (long)
    have t0:=div_nonneg (sub_nonneg.2 a) hp.le
    --> t0 : 0 ≤ (r - rr (c / 4) j) / (rr (c / 4) (j + 1) - rr (c / 4) j)  ⊢ (long)
    have t1:=sub_nonneg.2 ((div_le_one hp).2 (sub_le_sub_right b _))
    --> t1 : 0 ≤ 1 - (r - rr (c / 4) j) / (rr (c / 4) (j + 1) - rr (c / 4) j)  ⊢ (long)
    have M:=add_nonneg (mul_nonneg t1 (m 0 (by simp))) (mul_nonneg t0 (m 1 (by simp)))
    have V:=mul_le_mul_of_nonneg_right (VVl H c hj a b) (sq_nonneg (g r))
    --> V : r ^ 2 * VV c j * g r ^ 2 ≤ wr (c / 4) (c % 4) r * g r ^ 2  ⊢ (long)
    have v0:v j 0 r=r*g r:=rfl
    simp only [sum_range_succ,sum_range_zero,MM,Nat.reduceEqDiff,if_true,if_false,and_self,and_true,and_false,Nat.reduceAdd,Nat.reduceSub,add_zero,v0,ren,one_ne_zero] at M ⊢
    generalize rr (c/4) (j+1)-rr (c/4) j=h at M ⊢
    --> h : ℝ  ⊢ (long)
    linear_combination M+V
  have S:=sum_le_sum st
  --> S : ∑ i ∈ range 200000, (B (i + 1) - B i) ≤ ∑ i ∈ range 200000, ∫ (r : ℝ) in rr (c / 4) i..rr (c / 4) (i + 1), ren (c / 4) (c % 4) g d r
  rw [sum_range_sub,intervalIntegral.sum_integral_adjacent_intervals fun _ _=>ce.intervalIntegrable _ _,rN] at S
  --> S : B 200000 - B 0 ≤ ∫ (x : ℝ) in rr (c / 4) 0..R (c / 4), ren (c / 4) (c % 4) g d x
  have I:=ftc (rp (c/4) 0).le (fun r=>((Y r).fun_mul (Y r)).const_mul (-Z (c/4))) ce fun r a b=>by
    --> r : ℝ;  a : 0 ≤ r;  b : r ≤ rr (c / 4) 0
    --> ⊢ -Z (c / 4) * ((1 * g r + r * d r) * (r * g r) + r * g r * (1 * g r + r * d r)) ≤ ren (c / 4) (c % 4) g d r
    have o:=Om0 H (a:=c/4) (by omega) a b
    --> o : 0 ≤ Om (c / 4) r
    have z:=Zp (c/4)
    --> z : 0 < Z (c / 4)
    have:0≤0.4995-Z (c/4)*r:=by nlinarith only [rZ (c/4),z,b]
    have:0≤(0.4995-Z (c/4)*r)*r^2*d r^2+r^2*Om (c/4) r*g r^2+Z (c/4)*r*(g r+r*d r)^2+0.4995*((c%4:ℕ)*((c%4:ℕ)+1))*g r^2:=by positivity
    unfold ren wr;/-> ⊢ … ≤ 0.4995 * r ^ 2 * d r ^ 2 + (r ^ 2 * Om (c / 4) r - Z (c / 4) * r + 0.4995 * (↑(c % 4) * (↑(c % 4) + 1))) * g r ^ 2 -/ linarith only [this]
  --> I : -Z (c / 4) * (rr (c / 4) 0 * g (rr (c / 4) 0) * (rr (c / 4) 0 * g (rr (c / 4) 0))) - -Z (c / 4) * (0 * g 0 * (0 * g 0)) ≤ ∫ (x : ℝ) in 0..rr (c / 4) 0, ren (c / 4) (c % 4) g d x
  rw [←intervalIntegral.integral_add_adjacent_intervals (b:=rr (c/4) 0) (ce.intervalIntegrable _ _) (ce.intervalIntegrable _ _)]
  --> ⊢ … ≤ (∫ (x : ℝ) in 0..rr (c / 4) 0, ren (c / 4) (c % 4) g d x) + ∫ (x : ℝ) in rr (c / 4) 0..R (c / 4), ren (c / 4) (c % 4) g d x
  obtain ⟨a,b,_⟩:=H.2.2.2.2.2.2.2.1 c hc
  --> a : 0.4995 / R (c / 4) ≤ P c 200000 0 0
  --> b : psd 5 fun p q => (if p = q then if p = 0 then 0.4995 / rr (c / 4) 0 - Z (c / 4) else lam c (p - 1) else 0) - P c 0 p q
  --> right✝ : ∀ k < 4, 0 ≤ lam c k ∧ (c % 4 < 3 ∨ lam c k = 0)
  have b:=psdu b fun p=>v 0 p (rr (c/4) 0)
  --> b : 0 ≤ ∑ i ∈ range 5, ∑ j ∈ range 5, v 0 i (rr (c / 4) 0) * v 0 j (rr (c / 4) 0) * ((if i = j then if i = 0 then 0.4995 / rr (c / 4) 0 - Z (c / 4) else lam c (i - 1) else 0) - P c 0 i j)
  have a:=mul_le_mul_of_nonneg_right ((div_le_iff₀ (Rp _)).1 a) (mul_nonneg (Rp (c/4)).le (sq_nonneg (g (R (c/4)))))
  --> a : 0.4995 * (R (c / 4) * g (R (c / 4)) ^ 2) ≤ P c 200000 0 0 * R (c / 4) * (R (c / 4) * g (R (c / 4)) ^ 2)
  have e:=div_mul_cancel₀ (0.4995:ℝ) (rp (c/4) 0).ne'
  --> e : 0.4995 / rr (c / 4) 0 * rr (c / 4) 0 = 0.4995
  simp only [B,v,intervalIntegral.integral_same,s0,sN,sum_range_succ,sum_range_zero,Nat.reduceEqDiff,if_true,if_false,Nat.reduceSub,rN,one_ne_zero] at S b ⊢
  --> ⊢ -(0 + lam c 0 * rco c 0 g ^ 2 + lam c 1 * rco c 1 g ^ 2 + lam c 2 * rco c 2 g ^ 2 + lam c 3 * rco c 3 g ^ 2) ≤ …
  linear_combination S+I+a+b+e*(rr (c/4) 0*g (rr (c/4) 0)^2)
def Uf (c k:ℕ) (r:ℝ):=∑ j∈range 200000,(Set.Ioc (rr (c/4) j) (rr (c/4) (j+1))).indicator (fun r=>uu c j k/r) r
@[fun_prop] lemma Um (c k):Measurable (Uf c k):=Finset.measurable_sum _ fun _ _=>Measurable.indicator (by fun_prop) measurableSet_Ioc
lemma Uz (c k) {r} (h:R (c/4)<r):Uf c k r=0:=sum_eq_zero fun j hj=>Set.indicator_of_notMem (fun m=>by linarith [m.2,rN (c/4),(rm (c/4)).monotone (show j+1≤200000 from mem_range.1 hj)]) _
lemma Ui (c k) {g:ℝ → ℝ} (f:ℕ → ℝ → ℝ) (h:∀ j,Continuous (f j)) (e:∀ j∈range 200000,∀ r∈Set.Ioc (rr (c/4) j) (rr (c/4) (j+1)),f j r=r*g r):∫ r in Set.Ioi 0,r^2*(Uf c k r*g r)=∑ j∈range 200000,uu c j k*∫ r in rr (c/4) j..rr (c/4) (j+1),f j r:=by
  have t j:HI ((Set.Ioc (rr (c/4) j) (rr (c/4) (j+1))).indicator (f j)) (∫ r in rr (c/4) j..rr (c/4) (j+1),f j r):=⟨(h j).integrableOn_Ioc.integrable_indicator measurableSet_Ioc,by rw [integral_indicator measurableSet_Ioc,intervalIntegral.integral_of_le (rs _ _).le]⟩
  rw [setIntegral_eq_integral_of_forall_compl_eq_zero fun r h=>by rw [Uf,sum_eq_zero fun j _=>Set.indicator_of_notMem (fun m=>h ((rp _ _).trans m.1)) _];/-> r : ℝ;  h : r ∉ Set.Ioi 0  ⊢ r ^ 2 * (0 * g r) = 0 -/ simp]
  --> ⊢ ∫ (x : ℝ), x ^ 2 * (Uf c k x * g x) = …
  refine ((HI.sum _ fun j _=>(t j).mul (uu c j k)).cg (fun r=>?_) rfl).e
  --> r : ℝ
  --> ⊢ ∑ i ∈ range 200000, uu c i k * (Set.Ioc (rr (c / 4) i) (rr (c / 4) (i + 1))).indicator (f i) r = r ^ 2 * (Uf c k r * g r)
  rw [Uf,sum_mul,mul_sum];refine sum_congr rfl fun j hj=>?_
  --> j : ℕ;  hj : j ∈ range 200000
  --> ⊢ uu c j k * (Set.Ioc (rr (c / 4) j) (rr (c / 4) (j + 1))).indicator (f j) r = r ^ 2 * ((Set.Ioc (rr (c / 4) j) (rr (c / 4) (j + 1))).indicator (fun r => uu c j k / r) r * g r)
  unfold Set.indicator;split_ifs with m
  --> m : r ∈ Set.Ioc (rr (c / 4) j) (rr (c / 4) (j + 1))
  --> ⊢ uu c j k * f j r = r ^ 2 * ((fun r => uu c j k / r) r * g r)
  · have:=(rp _ _).trans m.1;rw [e j hj r m];/-> this : 0 < r  ⊢ uu c j k * (r * g r) = r ^ 2 * ((fun r => uu c j k / r) r * g r) -/ field_simp
  --> m : r ∉ Set.Ioc (rr (c / 4) j) (rr (c / 4) (j + 1))  ⊢ uu c j k * 0 = r ^ 2 * (0 * g r)
  simp
lemma Uo (H:Facts) (c) (hc:c<8) (k l:Fin 4):∫ r in Set.Ioi 0,r^2*(Uf c k r*Uf c l r)=if k=l then 1 else 0:=by
  rw [Ui c k (fun j _=>uu c j l) (fun _=>continuous_const) fun j hj r m=>by
    --> j : ℕ;  hj : j ∈ range 200000;  r : ℝ;  m : r ∈ Set.Ioc (rr (c / 4) j) (rr (c / 4) (j + 1))
    --> ⊢ uu c j ↑l = r * Uf c (↑l) r
    rw [Uf,sum_eq_single_of_mem j hj fun i _ ne=>Set.indicator_of_notMem (fun n=>by have:=(rm _).lt_iff_lt.1 (m.1.trans_le n.2);have:=(rm _).lt_iff_lt.1 (n.1.trans_le m.2);omega) _,Set.indicator_of_mem m,mul_div_cancel₀ _ ((rp _ _).trans m.1).ne']]
  --> ⊢ ∑ j ∈ range 200000, uu c j ↑k * ∫ (r : ℝ) in rr (c / 4) j..rr (c / 4) (j + 1), uu c j ↑l = if k = l then 1 else 0
  simp only [intervalIntegral.integral_const,smul_eq_mul]
  --> ⊢ ∑ x ∈ range 200000, uu c x ↑k * ((rr (c / 4) (x + 1) - rr (c / 4) x) * uu c x ↑l) = if k = l then 1 else 0
  obtain ⟨N,hN⟩:∃ N:ℕ,N=200000:=⟨_,rfl⟩
  letI:MeasureSpace (Fin N):=⟨.count⟩
  have t (f:ℕ → ℝ):HI (fun j:Fin N=>f j) (∑ j∈range 200000,f j):=⟨Integrable.of_finite (μ:=.count),by rw [←hN,sum_range];/-> f : ℕ → ℝ  ⊢ ∫ (x : Fin N), f ↑x = ∑ i, f ↑i -/ exact integral_count _⟩
  have d:dm c=4:=if_pos hc
  choose w hw using fun j=>(⟨_,(mul_self_sqrt (sub_pos.2 (rs (c/4) j)).le).symm⟩:∃ w:ℝ,rr (c/4) (j+1)-rr (c/4) j=w*w)
  --> w : ℕ → ℝ;  hw : ∀ (j : ℕ), rr (c / 4) (j + 1) - rr (c / 4) j = w j * w j
  have G:=(gs c (H.2.2.2.2.2.1 c (by omega)) (f:=fun p (j:Fin N)=>raw c p j*w j) (fun p a q b=>(t fun j=>raw c p j*w j*(raw c q j*w j)).cg (fun _=>rfl) (by
    --> p : ℕ;  a : p ∈ range (dm c);  q : ℕ;  b : q ∈ range (dm c)
    --> ⊢ ∑ j ∈ range 200000, raw c p j * w j * (raw c q j * w j) = GG c p q
    rw [d,mem_range] at a b;rw [GG,if_pos hc,if_pos ⟨a,b⟩];exact sum_congr rfl fun j _=>by rw [hw];ring)) k l (by omega) (by omega)).e
  --> G : ∫ (x : Fin N), (∑ p ∈ range (dm c), XX c (↑k) p * (raw c p ↑x * w ↑x)) * ∑ p ∈ range (dm c), XX c (↑l) p * (raw c p ↑x * w ↑x) = if ↑k = ↑l then 1 else 0
  simp only [Fin.val_inj] at G
  --> G : … = if k = l then 1 else 0
  rw [←G,←(t _).e];congr 1;ext j;simp only [hw,uu,d,sum_range_succ,sum_range_zero];/-> j : Fin N  ⊢ (long) -/ ring
end
noncomputable section
open MeasureTheory Finset Real Numerics
abbrev Sy (u:ℕ):=(molecule 41 u nuclei).confine region
def pot (x:Cf 41):=∑ i,∑ j∈Iio i,1/‖x i-x j‖-∑ i,vn (x i)+408/4.228
lemma pote (u x):(Sy u).potential x=pot x:=by
  have e:nuclei=[(24,Nu 0),(17,Nu 1)]:=by
    simp only [nuclei,Nu];congr 3
    --> ⊢ ![0, 0, -1.753] = fun d => nc 0 ↑d
    · ext d;/-> d : Fin (Nat.succ 2)  ⊢ ![0, 0, -1.753] d = nc 0 ↑d -/ fin_cases d <;> simp [nc]
    --> ⊢ !₂[0, 0, 2.475] = WithLp.toLp 2 fun d => nc 1 ↑d
    · congr 1;ext d;/-> d : Fin (Nat.succ 2)  ⊢ ![0, 0, 2.475] d = nc 1 ↑d -/ fin_cases d <;> simp [nc]
  change coulomb nuclei x+nuclearRepulsion nuclei=_
  --> ⊢ coulomb nuclei x + nuclearRepulsion nuclei = pot x
  rw [pot,←sum_sub_distrib,e];refine congrArg₂ (fun a b:ℝ=>a+b) ?_ ?_
  --> ⊢ coulomb [(24, Nu 0), (17, Nu 1)] x = ∑ x_1, (∑ j < x_1, 1 / ‖x x_1 - x j‖ - vn (x x_1))
  · simp [coulomb,vn,sum_range_succ,Z]
  --> ⊢ nuclearRepulsion [(24, Nu 0), (17, Nu 1)] = 408 / 4.228
  · norm_num [nuclearRepulsion,norm_sub_rev (Nu 0),nud]
def kin (F:Cf 41 → ℝ) (x:Cf 41):=∑ i,∑ d,fderiv ℝ F x (Pi.single i (ev d))^2/2
lemma ene (u F):(Sy u).energy F=∫ x,kin F x+pot x*F x^2:=by
  simp only [Particles.energy,pote]
  --> ⊢ ∫ (x : Fin 41 → Space), kinetic (Sy u).mass F x + pot x * F x ^ 2 = ∫ (x : Cf 41), kin F x + pot x * F x ^ 2
  simp only [kinetic,kin,ev,Sy,Particles.confine,Particles.restrict,molecule,mul_one]
lemma domi {X:Type} [MeasureSpace X] [TopologicalSpace X] [OpensMeasurableSpace X] {w g F:X → ℝ} (i:Integrable fun x=>w x*g x) (c:Continuous g) (p:∀ x,0<g x) (h:Continuous F) (k:HasCompactSupport F):Integrable fun x=>w x*F x^2:=by
  have a:Continuous fun x=>F x*(F x/g x):=h.mul (h.div c fun x=>(p x).ne')
  obtain ⟨C,b⟩:=a.bounded_above_of_compact_support k.mul_right
  --> C : ℝ;  b : ∀ (x : X), ‖F x * (F x / g x)‖ ≤ C
  exact (i.mul_bdd a.aestronglyMeasurable (.of_forall b)).congr (.of_forall fun x=>by have:=p x;dsimp;/-> x : X;  this : 0 < g x  ⊢ w x * g x * (F x * (F x / g x)) = w x * F x ^ 2 -/ field_simp)
lemma vni:Integrable fun x=>vn x*ga 1 0 x:=by
  simp only [vn,sum_mul]
  --> ⊢ Integrable (fun x => ∑ i ∈ range 2, Z i / ‖x - Nu i‖ * ga 1 0 x) volume
  exact integrable_finset_sum _ fun a _=>(((coul1 one_pos 0 (Nu a)).mul (Z a)).cg (fun x=>by ring) rfl).i
section
variable {F:Cf 41 → ℝ} (h:ContDiff ℝ 1 F) (k:HasCompactSupport F)
include h k
lemma vnI (i):Integrable fun x=>vn (x i)*F x^2:=by
  refine domi (g:=fun x=>∏ j,ga 1 0 (x j)) ?_ (by unfold ga;fun_prop) (fun _=>prod_pos fun _ _=>gap ..) h.continuous k
  --> ⊢ Integrable (fun x => vn (x i) * ∏ j, ga 1 0 (x j)) volume
  have:=Integrable.fintype_prod (μ:=fun _=>volume) (f:=fun j x=>(if j=i then vn x else 1)*ga 1 0 x) fun j=>by split_ifs;/-> j : Fin 41;  h✝ : j = i  ⊢ Integrable (fun x => vn x * ga 1 0 x) volume -/ exacts [vni,((gai one_pos 0).mul 1).i]
  --> this : Integrable (fun x => ∏ i_1, (if i_1 = i then vn (x i_1) else 1) * ga 1 0 (x i_1)) (Measure.pi fun x => volume)
  simp only [prod_mul_distrib,prod_ite_eq',mem_univ,if_true] at this;/-> this : Integrable (fun x => vn (x i) * ∏ x_1, ga 1 0 (x x_1)) (Measure.pi fun x => volume) -/ exact this
lemma dI (v):Integrable fun x=>fderiv ℝ F x v^2:=((dc h v).memLp_of_hasCompactSupport (k.fderiv_apply ℝ v)).integrable_sq
lemma enI (u):HI (fun x=>kin F x+pot x*F x^2) ((Sy u).energy F):=by
  refine ⟨.fun_add (integrable_finset_sum _ fun _ _=>integrable_finset_sum _ fun _ _=>(dI h k _).div_const _) ?_,(ene u F).symm⟩
  --> ⊢ Integrable (fun x => pot x * F x ^ 2) volume
  simp only [pot,add_mul,sub_mul,sum_mul]
  --> ⊢ Integrable (fun x => ∑ x_1, ∑ i < x_1, 1 / ‖x x_1 - x i‖ * F x ^ 2 - ∑ i, vn (x i) * F x ^ 2 + 408 / 4.228 * F x ^ 2) volume
  refine .fun_add (.sub' (integrable_finset_sum _ fun i _=>integrable_finset_sum _ fun j hj=>?_) (integrable_finset_sum _ fun i _=>vnI h k i)) ((h.continuous.memLp_of_hasCompactSupport k).integrable_sq.const_mul _)
  --> i : Fin 41;  x✝ : i ∈ univ;  j : Fin 41;  hj : j ∈ Iio i
  --> ⊢ Integrable (fun x => 1 / ‖x i - x j‖ * F x ^ 2) volume
  exact domi (pi2 (mem_Iio.1 hj).ne (w:=fun z=>1/‖z.2-z.1‖) (fun _=>gai one_pos 0) ((coul2 one_pos one_pos 0 0).cg (fun _=>by ring) rfl)).i (by unfold ga;fun_prop) (fun _=>prod_pos fun _ _=>gap ..) h.continuous k
end
def lc (f:ℕ → Space → ℝ) (k:ℕ) (x:Space):=∑ p∈range 158,CC k p*f p x
def orb (k:Fin 41):=lc bf (k.val%21)
def S0:=Sl 21 fun _=>orb
def S1 (d:Fin 3) (i:Fin 41):=Sl 21 fun j=>if j=i then fun k=>lc (bd d) (k.val%21) else orb
def bi (k l:ℕ) (G:ℕ → ℕ → ℝ):=∑ p∈range 158,∑ q∈range 158,CC k p*CC l q*G p q
lemma lcm2 (f k l x) (w:ℝ):w*(lc f k x*lc f l x)=bi k l fun p q=>w*(f p x*f q x):=by
  rw [lc,lc,sum_mul_sum];simp only [mul_sum,bi];congr! 2;/-> a✝¹ : x✝¹ ∈ range 158;  a✝ : x✝ ∈ range 158  ⊢ w * (CC k x✝¹ * f x✝¹ x * (CC l x✝ * f x✝ x)) = CC k x✝¹ * CC l x✝ * (w * (f x✝¹ x * f x✝ x)) -/ ring
lemma bii {X:Type} [MeasureSpace X] {f:ℕ → ℕ → X → ℝ} {G:ℕ → ℕ → ℝ} (h:∀ p q,HI (f p q) (G p q)) (k l):HI (fun x=>bi k l fun p q=>f p q x) (bi k l G):=.sum _ fun p _=>.sum _ fun q _=>(h p q).mul _
lemma s41 (f:ℕ → ℝ):∑ k:Fin 41,f k=∑ k∈range 21,f k+∑ k∈range 20,f (21+k):=by rw [←sum_range,←sum_range_add]
lemma bis (G):∑ k:Fin 41,bi (k.val%21) (k.val%21) G=∑ p∈range 158,∑ q∈range 158,(Dn 0 p q+Dn 1 p q)*G p q:=by
  unfold bi
  --> ⊢ ∑ k, ∑ p ∈ range 158, ∑ q ∈ range 158, CC (↑k % 21) p * CC (↑k % 21) q * G p q = …
  iterate 2 (rw [sum_comm];refine sum_congr rfl fun _ _=>?_)
  --> x✝³ : ℕ;  x✝² : x✝³ ∈ range 158;  x✝¹ : ℕ;  x✝ : x✝¹ ∈ range 158
  --> ⊢ ∑ x, CC (↑x % 21) x✝³ * CC (↑x % 21) x✝¹ * G x✝³ x✝¹ = (Dn 0 x✝³ x✝¹ + Dn 1 x✝³ x✝¹) * G x✝³ x✝¹
  rw [←sum_mul];congr 1
  --> ⊢ ∑ i, CC (↑i % 21) x✝³ * CC (↑i % 21) x✝¹ = Dn 0 x✝³ x✝¹ + Dn 1 x✝³ x✝¹
  simp [Fin.sum_univ_succ,Dn,sum_range_succ];ring
lemma gae (p q r s):Ga p q r s=∑ k∈range 41,∑ l∈range 41,(CC (k%21) p*CC (k%21) q*(CC (l%21) r*CC (l%21) s)-if (k<21 ↔ l<21) then CC (k%21) p*CC (l%21) q*(CC (l%21) r*CC (k%21) s) else 0):=by
  simp (config:={maxSteps:=2000000}) only [Ga,Dn,Nat.reduceSub,sum_range_succ,sum_range_zero,Nat.reduceMod,Nat.reduceLT,iff_true,iff_false,not_true,not_false_iff,if_true,if_false]
  ring
lemma bis2:∑ k:Fin 41,∑ l:Fin 41,(bi (k.val%21) (k.val%21) (fun p q=>bi (l.val%21) (l.val%21) (En p q))-if (k.val<21 ↔ l.val<21) then bi (k.val%21) (l.val%21) (fun p q=>bi (l.val%21) (k.val%21) (En p q)) else 0)=∑ p∈range 158,∑ q∈range 158,∑ r∈range 158,∑ s∈range 158,En p q r s*Ga p q r s:=by
  simp only [gae,sum_range (n:=41),mul_sum]
  --> ⊢ … = ∑ x ∈ range 158, ∑ x_1 ∈ range 158, ∑ x_2 ∈ range 158, ∑ x_3 ∈ range 158, ∑ x_4, ∑ i, En x x_1 x_2 x_3 * (CC (↑x_4 % 21) x * CC (↑x_4 % 21) x_1 * (CC (↑i % 21) x_2 * CC (↑i % 21) x_3) - if ↑x_4 < 21 ↔ ↑i < 21 then CC (↑x_4 % 21) x * CC (↑i % 21) x_1 * (CC (↑i % 21) x_2 * CC (↑x_4 % 21) x_3) else 0)
  simp only [sum_comm (s:=range 158) (t:=(univ:Finset (Fin 41)))]
  --> ⊢ … = ∑ x, ∑ y, ∑ x_1 ∈ range 158, ∑ x_2 ∈ range 158, ∑ x_3 ∈ range 158, ∑ x_4 ∈ range 158, En x_1 x_2 x_3 x_4 * (CC (↑x % 21) x_1 * CC (↑x % 21) x_2 * (CC (↑y % 21) x_3 * CC (↑y % 21) x_4) - if ↑x < 21 ↔ ↑y < 21 then CC (↑x % 21) x_1 * CC (↑y % 21) x_2 * (CC (↑y % 21) x_3 * CC (↑x % 21) x_4) else 0)
  refine sum_congr rfl fun k _=>sum_congr rfl fun l _=>?_
  --> k : Fin 41;  x✝¹ : k ∈ univ;  l : Fin 41;  x✝ : l ∈ univ
  --> ⊢ … = ∑ x ∈ range 158, ∑ x_1 ∈ range 158, ∑ x_2 ∈ range 158, ∑ x_3 ∈ range 158, En x x_1 x_2 x_3 * (CC (↑k % 21) x * CC (↑k % 21) x_1 * (CC (↑l % 21) x_2 * CC (↑l % 21) x_3) - if ↑k < 21 ↔ ↑l < 21 then CC (↑k % 21) x * CC (↑l % 21) x_1 * (CC (↑l % 21) x_2 * CC (↑k % 21) x_3) else 0)
  split_ifs <;> simp only [bi,mul_sum,←sum_sub_distrib,sub_zero] <;> (iterate 4 refine sum_congr rfl fun _ _=>?_) <;> ring
lemma half (f:ℕ → ℕ → ℝ) (n):∑ p∈range n,∑ q∈range n,f p q=∑ p∈range n,∑ q∈range (p+1),hf p q*(f p q+f q p):=by
  induction n with
  | zero => simp
  | succ n ih =>
    rw [sum_range_succ (fun p=>∑ q∈range (p+1),_),←ih]
    have:∑ q∈range n,hf n q*(f n q+f q n)=∑ q∈range n,(f n q+f q n):=sum_congr rfl fun q h=>by simp [hf,(mem_range.1 h).ne]
    simp only [sum_range_succ,this,sum_add_distrib];simp [hf];ring
def maj (E:ℝ) (x:Cf 41):=(∑ d,∑ i,S1 d i x^2)/2+(821*∑ i,oo (x i)-∑ i,vn (x i)+∑ i,∑ j∈univ.erase i,k2 (x i,x j)+(408/4.228-E))*S0 x^2
lemma bii' {X:Type} [MeasureSpace X] {f:ℕ → ℕ → X → ℝ} {G:ℕ → ℕ → ℝ} (H:Facts) (h:∀ p q,0<al p+al q → HI (f p q) (G p q)) (k l):HI (fun x=>bi k l fun p q=>f p q x) (bi k l G):=
  have a:=H.2.2.2.2.2.2.2.2.1
  .sum _ fun p i=>.sum _ fun q j=>(h p q (add_pos (a p (mem_range.1 i)) (a q (mem_range.1 j)))).mul _
lemma maji (H:Facts) (E):HI (maj E) (EU-E):=by
  have b {f:ℕ → Space → ℝ} {w:Space → ℝ} {G:ℕ → ℕ → ℝ} (h:∀ p q,0<al p+al q → HI (fun x=>w x*(f p x*f q x)) (G p q)) (k l):HI (fun x=>w x*(lc f k x*lc f l x)) (bi k l G):=(bii' H h k l).cg (fun x=>(lcm2 ..).symm) rfl
  have o (k l:Fin 41):HI (fun x=>orb k x*orb l x) (if k.val%21=l.val%21 then 1 else 0):=by
    have e k x:∑ p∈range (dm 8),XX 8 k p*∑ q∈range 158,C0 p q*bf q x=lc bf k x:=by
      simp only [lc,CC,mul_sum,sum_mul,mul_assoc];/-> ⊢ ∑ x_1 ∈ range (dm 8), ∑ i ∈ range 158, XX 8 k x_1 * (C0 x_1 i * bf i x) = ∑ p ∈ range 158, ∑ x_1 ∈ range 21, XX 8 k x_1 * (C0 x_1 p * bf p x) -/ exact sum_comm
    have a:=H.2.2.2.2.2.2.2.2.1
    --> a : ∀ p < 158, 0 < al p
    exact (gs 8 (H.2.2.2.2.2.1 8 (by simp)) (f:=fun p x=>∑ q∈range 158,C0 p q*bf q x) (fun p _ q _=>(HI.bil _ (fun p i q j=>iS (add_pos (a p (mem_range.1 i)) (a q (mem_range.1 j)))) (C0 p) (C0 q)).cg (fun _=>rfl) (by simp [GG])) (k.val%21) (l.val%21) (Nat.mod_lt _ (by simp)) (Nat.mod_lt _ (by simp))).cg (fun x=>by rw [e,e];rfl) rfl
  have o (k l:Fin 41) (h:k.val<21 ↔ l.val<21):HI (fun x=>orb k x*orb l x) (if k=l then 1 else 0):=(o k l).cg (fun _=>rfl) (if_congr (by omega) rfl rfl)
  have K (d:Fin 3):=Sl1 21 o fun k l=>b (f:=bd d) (w:=fun _=>1) (G:=Kn d) (fun p q h=>by simpa using iK h d) (k.val%21) (l.val%21)
  --> K : ∀ (d : Fin 3), HI (fun x => ∑ i, 1 * Sl 21 (fun j => if j = i then fun k => lc (bd d) (↑k % 21) else orb) x ^ 2) (∑ k, bi (↑k % 21) (↑k % 21) (Kn ↑d))
  have O:=Sl1 21 o (g:=orb) fun k l=>b (fun p q h=>iO h) (k.val%21) (l.val%21)
  --> O : HI (fun x => ∑ i, oo (x i) * Sl 21 (fun j => if j = i then orb else orb) x ^ 2) (∑ k, bi (↑k % 21) (↑k % 21) fun p q => On p q)
  have V:=Sl1 21 o (g:=orb) fun k l=>b (fun p q h=>iV h) (k.val%21) (l.val%21)
  --> V : HI (fun x => ∑ i, vn (x i) * Sl 21 (fun j => if j = i then orb else orb) x ^ 2) (∑ k, bi (↑k % 21) (↑k % 21) fun p q => Vn p q)
  have n:=b (f:=bf) (w:=fun _=>1) (G:=SS) (fun p q h=>by simpa using iS h)
  --> n : ∀ (k l : ℕ), HI (fun x => 1 * (lc bf k x * lc bf l x)) (bi k l SS)
  have N:=Sl1 21 o (g:=orb) fun k l=>n (k.val%21) (l.val%21)
  --> N : HI (fun x => ∑ i, 1 * Sl 21 (fun j => if j = i then orb else orb) x ^ 2) (∑ k, bi (↑k % 21) (↑k % 21) SS)
  have n1 (k:Fin 41):bi (k.val%21) (k.val%21) SS=1:=by rw [←(n _ _).e];/-> ⊢ ∫ (x : Space), 1 * (lc bf (↑k % 21) x * lc bf (↑k % 21) x) = 1 -/ simpa [orb] using (o k k Iff.rfl).e
  have W:=Sl2 21 o (w:=k2) fun a b c d=>(bii' H (fun p q h=>bii' H (fun r s k=>iE h k) (c.val%21) (d.val%21)) (a.val%21) (b.val%21)).cg (fun z=>by
    --> a b c d : Fin 41;  z : Space × Space
    --> ⊢ (bi (↑a % 21) (↑b % 21) fun p q => bi (↑c % 21) (↑d % 21) fun p_1 q_1 => k2 z * (bf p z.1 * bf q z.1 * (bf p_1 z.2 * bf q_1 z.2))) = k2 z * (orb a z.1 * orb b z.1 * (orb c z.2 * orb d z.2))
    simp only [←mul_assoc (k2 z) (bf _ _*bf _ _),←lcm2]
    --> ⊢ (bi (↑a % 21) (↑b % 21) fun p q => k2 z * (bf p z.1 * bf q z.1) * (lc bf (↑c % 21) z.2 * lc bf (↑d % 21) z.2)) = …
    simp only [mul_right_comm (k2 z) (bf _ _*bf _ _) (lc _ _ _*lc _ _ _)]
    --> ⊢ (bi (↑a % 21) (↑b % 21) fun p q => k2 z * … * (bf p z.1 * bf q z.1)) = …
    simp only [←lcm2 bf _ _ z.1,orb];ring) rfl
  --> W : HI (fun x => ∑ i, ∑ j ∈ univ.erase i, k2 (x i, x j) * Sl 21 (fun x => orb) x ^ 2) (∑ k, ∑ l, ((bi (↑k % 21) (↑k % 21) fun p q => bi (↑l % 21) (↑l % 21) fun r s => En p q r s) - if ↑k < 21 ↔ ↑l < 21 then bi (↑k % 21) (↑l % 21) fun p q => bi (↑l % 21) (↑k % 21) fun r s => En p q r s else 0))
  rw [bis2] at W
  --> W : HI … (∑ p ∈ range 158, ∑ q ∈ range 158, ∑ r ∈ range 158, ∑ s ∈ range 158, En p q r s * Ga p q r s)
  simp only [ite_self,n1] at O V N
  --> O : HI (fun x => ∑ x_1, oo (x x_1) * Sl 21 (fun j => orb) x ^ 2) (∑ k, bi (↑k % 21) (↑k % 21) fun p q => On p q)
  --> V : HI (fun x => ∑ x_1, vn (x x_1) * Sl 21 (fun j => orb) x ^ 2) (∑ k, bi (↑k % 21) (↑k % 21) fun p q => Vn p q)
  --> N : HI (fun x => ∑ x_1, 1 * Sl 21 (fun j => orb) x ^ 2) (∑ x, 1)
  refine (((((HI.sum univ fun d _=>K d).div 2).add ((O.mul 821).sub V)).add W).add (N.mul ((408/4.228-E)/41))).cg (fun x=>?_) ?_
  --> x : Cf 41
  --> ⊢ (∑ i, ∑ i_1, 1 * Sl 21 (fun j => if j = i_1 then fun k => lc (bd i) (↑k % 21) else orb) x ^ 2) / 2 + (821 * ∑ x_1, oo (x x_1) * Sl 21 (fun j => orb) x ^ 2 - ∑ x_1, vn (x x_1) * Sl 21 (fun j => orb) x ^ 2) + ∑ i, ∑ j ∈ univ.erase i, k2 (x i, x j) * Sl 21 (fun x => orb) x ^ 2 + (408 / 4.228 - E) / 41 * ∑ x_1, 1 * Sl 21 (fun j => orb) x ^ 2 = maj E x
  · simp only [maj,S0,S1,one_mul,←sum_mul,sum_const,card_univ,Fintype.card_fin,nsmul_eq_mul];ring
  --> ⊢ (∑ i, ∑ k, bi (↑k % 21) (↑k % 21) (Kn ↑i)) / 2 + ((821 * ∑ k, bi (↑k % 21) (↑k % 21) fun p q => On p q) - ∑ k, bi (↑k % 21) (↑k % 21) fun p q => Vn p q) + ∑ p ∈ range 158, ∑ q ∈ range 158, ∑ r ∈ range 158, ∑ s ∈ range 158, En p q r s * Ga p q r s + (408 / 4.228 - E) / 41 * ∑ x, 1 = EU - E
  have e:∑ p∈range 158,∑ q∈range 158,∑ r∈range 158,∑ s∈range 158,En p q r s*Ga p q r s=∑ p∈range 158,∑ q∈range (p+1),hf p q*∑ r∈range 158,∑ s∈range (r+1),hf r s*En p q r s*(Ga p q r s+Ga q p r s+(Ga p q s r+Ga q p s r)):=by
    have a p q:SS p q=SS q p:=by simp only [SS,red,add_comm (al p),mul_comm (al p),sub_sq_comm (ce p _)]
    have b p q d:pc p q d=pc q p d:=by simp only [pc,add_comm]
    have c p q r s:En p q r s=En q p r s:=by simp only [En,On,a p q,b p q,add_comm (al p) (al q)]
    have d p q r s:En p q r s=En p q s r:=by simp only [En,Vn,a r s,b r s,add_comm (al r) (al s)]
    rw [half];refine sum_congr rfl fun p _=>sum_congr rfl fun q _=>congrArg _ ?_
    --> p : ℕ;  x✝¹ : p ∈ range 158;  q : ℕ;  x✝ : q ∈ range (p + 1)
    --> ⊢ … + ∑ r ∈ range 158, ∑ s ∈ range 158, En q p r s * Ga q p r s = …
    simp only [←sum_add_distrib];rw [half]
    --> ⊢ ∑ p_1 ∈ range 158, ∑ q_1 ∈ range (p_1 + 1), hf p_1 q_1 * (En p q p_1 q_1 * Ga p q p_1 q_1 + En q p p_1 q_1 * Ga q p p_1 q_1 + (En p q q_1 p_1 * Ga p q q_1 p_1 + En q p q_1 p_1 * Ga q p q_1 p_1)) = …
    refine sum_congr rfl fun r _=>sum_congr rfl fun s _=>?_
    --> r : ℕ;  x✝¹ : r ∈ range 158;  s : ℕ;  x✝ : s ∈ range (r + 1)
    --> ⊢ hf r s * (En p q r s * Ga p q r s + En q p r s * Ga q p r s + (En p q s r * Ga p q s r + En q p s r * Ga q p s r)) = …
    rw [c q p,c q p,d p q s r];/-> ⊢ hf r s * (En p q r s * Ga p q r s + En p q r s * Ga q p r s + (En p q r s * Ga p q s r + En p q r s * Ga q p s r)) = … -/ ring
  rw [e,EU];simp only [bis,Fin.sum_univ_three,sum_range (n:=3)]
  have t (D a b c v o:ℝ):D*((a+b+c)/2-v+821*o)=(D*a+D*b+D*c)/2-D*v+821*(D*o):=by ring
  simp only [t,sum_add_distrib,sum_sub_distrib,←sum_div,←mul_sum];ring
lemma bfd (d p x):HasDerivAt (fun t:ℝ=>bf p (x+t•ev d)) (bd d p x) 0:=by
  refine (((((hasDerivAt_id' (0:ℝ)).smul_const (ev d)).const_add x).sub_const (WithLp.toLp 2 fun d:Fin 3=>ce p d)).norm_sq.const_mul (-al p)).exp.congr_deriv ?_
  --> ⊢ rexp (-al p * ‖x + 0 • ev d - WithLp.toLp 2 fun d => ce p ↑d‖ ^ 2) * (-al p * (2 * inner ℝ (x + 0 • ev d - WithLp.toLp 2 fun d => ce p ↑d) (1 • ev d))) = bd d p x
  simp [bd,bf,ga,ev,EuclideanSpace.inner_single_right];/-> ⊢ rexp (-(al p * ‖x - WithLp.toLp 2 fun d => ce p ↑d‖ ^ 2)) * (al p * (2 * (x.ofLp d - ce p ↑d))) = 2 * al p * (x.ofLp d - ce p ↑d) * rexp (-(al p * ‖x - WithLp.toLp 2 fun d => ce p ↑d‖ ^ 2)) -/ ring
lemma S0d (d i) (x:Cf 41):HasDerivAt (fun t:ℝ=>S0 (x+t•(Pi.single i (ev d):Cf 41))) (S1 d i x) 0:=by
  unfold S0 S1 Sl
  --> ⊢ HasDerivAt (fun t => (√↑(#(Gp 41 21)))⁻¹ * ∑ p ∈ Gp 41 21, sg p * ∏ i_1, (fun x => orb) i_1 (p i_1) ((x + t • Pi.single i (ev d)) i_1)) ((√↑(#(Gp 41 21)))⁻¹ * ∑ p ∈ Gp 41 21, sg p * ∏ i_1, (fun j => if j = i then fun k => lc (bd d) (↑k % 21) else orb) i_1 (p i_1) (x i_1)) 0
  refine .const_mul _ (.fun_sum fun p _=>.const_mul _ ?_)
  --> p : Pm 41;  x✝ : p ∈ Gp 41 21  ⊢ HasDerivAt (fun t => …) (∏ i_1, …) 0
  have D:HasDerivAt (fun t:ℝ=>orb (p i) (x i+t•ev d)) (lc (bd d) ((p i).val%21) (x i)) 0:=by
    unfold orb lc;/-> ⊢ HasDerivAt (fun t => ∑ p_1 ∈ range 158, CC (↑(p i) % 21) p_1 * bf p_1 (x i + t • ev d)) (∑ p_1 ∈ range 158, CC (↑(p i) % 21) p_1 * bd d p_1 (x i)) 0 -/ exact .fun_sum fun q _=>(bfd d q _).const_mul _
  simp only [Fin.prod_univ_succAbove _ i,Pi.add_apply,Pi.smul_apply,Pi.single_apply,Fin.succAbove_ne,if_true,if_false,smul_zero,add_zero]
  --> ⊢ HasDerivAt (fun t => orb (p i) (x i + t • ev d) * ∏ x_1, orb (p (i.succAbove x_1)) (x (i.succAbove x_1))) (lc (bd d) (↑(p i) % 21) (x i) * ∏ x_1, orb (p (i.succAbove x_1)) (x (i.succAbove x_1))) 0
  exact D.mul_const _
lemma S0s:ContDiff ℝ (⊤:ℕ∞) S0:=by
  unfold S0 Sl orb lc bf ga;simp only [nsq]
  --> ⊢ ContDiff ℝ ↑⊤ fun x => (√↑(#(Gp 41 21)))⁻¹ * ∑ x_1 ∈ Gp 41 21, sg x_1 * ∏ x_2, ∑ x_3 ∈ range 158, CC (↑(x_1 x_2) % 21) x_3 * rexp (-al x_3 * ∑ x_4, (x x_2 - WithLp.toLp 2 fun d => ce x_3 ↑d).ofLp x_4 ^ 2)
  refine contDiff_const.mul (.sum fun _ _=>contDiff_const.mul (contDiff_prod fun _ _=>.sum fun _ _=>?_));/-> x✝⁵ : Pm 41;  x✝⁴ : x✝⁵ ∈ Gp 41 21;  x✝³ : Fin 41;  x✝² : x✝³ ∈ univ;  x✝¹ : ℕ;  x✝ : x✝¹ ∈ range 158  ⊢ ContDiff ℝ ↑⊤ fun x => CC (↑(x✝⁵ x✝³) % 21) x✝¹ * rexp (-al x✝¹ * ∑ x_1, (x x✝³ - WithLp.toLp 2 fun d => ce x✝¹ ↑d).ofLp x_1 ^ 2) -/ fun_prop
lemma vn0 (x):0≤vn x:=by unfold vn Z;/-> ⊢ 0 ≤ ∑ a ∈ range 2, (if a = 0 then 24 else 17) / ‖x - Nu a‖ -/ positivity
lemma oo0 (x):0≤oo x:=sum_nonneg fun _ _=>ou0 ..
lemma vnb (x:Space) (d:Fin 3) (h:LL d≤|x d|):vn x≤21:=by
  have t a:2≤‖x-Nu a‖:=by
    refine le_trans ?_ (PiLp.norm_apply_le _ d)
    --> ⊢ 2 ≤ ‖(x - Nu a).ofLp d‖
    have:|nc a d|≤LL d-2:=by fin_cases d <;> by_cases z:a=0 <;> norm_num [nc,LL,z]
    change 2≤|x d-nc a d|;linarith [abs_sub_abs_le_abs_sub (x d) (nc a d)]
  simp [vn,sum_range_succ,Z];grw [←t 0,←t 1];/-> ⊢ 24 / 2 + 17 / 2 ≤ 21 -/ norm_num
lemma trial (H:Facts) {E} (h:EU<E) (e:E≤0):∃ F,(Sy 21).IsState F ∧ (Sy 21).energy F<E:=by
  choose c cs cp using fun d:Fin 3=>cutoff (L:=LL d) (by unfold LL;/-> d : Fin 3  ⊢ 0 < if ↑d = 0 then 2.85 else if ↑d = 1 then 4.05 else 4.75 -/ positivity)
  --> c : Fin 3 → ℝ → ℝ;  cs : ∀ (d : Fin 3), ContDiff ℝ (↑⊤) (c d)
  --> cp : ∀ (d : Fin 3) (x : ℝ), c d x ^ 2 ≤ 1 ∧ (c d x ≠ 0 → |x| < LL ↑d + 5e-2) ∧ (|x| < LL ↑d → c d x = 1) ∧ ∀ (a b : ℝ), (deriv (c d) x * b + c d x * a) ^ 2 ≤ a ^ 2 + (1600 * if |x| < LL ↑d then 0 else 1) * b ^ 2
  let C (x:Cf 41):=∏ p:Fin 41×Fin 3,c p.2 (x p.1 p.2)
  have c1 (s:Finset (Fin 41×Fin 3)) (x:Cf 41):(∏ p∈s,c p.2 (x p.1 p.2))^2≤1:=by
    rw [←prod_pow];/-> ⊢ ∏ x_1 ∈ s, c x_1.2 ((x x_1.1).ofLp x_1.2) ^ 2 ≤ 1 -/ exact prod_le_one (fun _ _=>sq_nonneg _) fun _ _=>(cp _ _).1
  let F x:=C x*S0 x
  have sm:ContDiff ℝ (⊤:ℕ∞) F:=(contDiff_prod fun p _=>(cs _).comp (by fun_prop)).mul S0s
  have s1:ContDiff ℝ 1 F:=sm.of_le (by simp)
  have rg x (h:F x≠0) i:x i∈region:=by
    have t d:=(cp d (x i d)).2.1 (prod_ne_zero_iff.1 (left_ne_zero_of_mul h) (i,d) (mem_univ _))
    --> t : ∀ (d : Fin 3), |(x i).ofLp d| < LL ↑d + 5e-2
    exact ⟨(t 0).trans_eq (by norm_num [LL]),(t 1).trans_eq (by norm_num [LL]),(t 2).trans_eq (by norm_num [LL])⟩
  have cc:HasCompactSupport F:=.intro (isCompact_closedBall 0 7) fun x k=>by
    --> x : Cf 41;  k : x ∉ Metric.closedBall 0 7  ⊢ F x = 0
    by_contra a;/-> a : ¬F x = 0  ⊢ False -/ exact k (mem_closedBall_zero_iff.2 ((pi_norm_le_iff_of_nonneg (by norm_num)).2 fun i=>regn (rg x a i)))
  have pa:Pauli 21 F:=fun i j a b x=>by
    --> i j : Fin 41;  a : i ≠ j;  b : ↑i < 21 ↔ ↑j < 21;  x : Fin 41 → Space
    --> ⊢ F (x ∘ ⇑(Equiv.swap i j)) = -F x
    have:C (x∘Equiv.swap i j)=C x:=by simp only [C,Fintype.prod_prod_type];/-> ⊢ ∏ x_1, ∏ x_2, c x_2 (((x ∘ ⇑(Equiv.swap i j)) x_1).ofLp x_2) = ∏ x_1, ∏ x_2, c x_2 ((x x_1).ofLp x_2) -/ exact Equiv.prod_comp (Equiv.swap i j) fun i=>∏ d,c d (x i d)
    simp only [F,this,S0,Sla 21 orb i j a b x,mul_neg]
  have kd x i (d:Fin 3):fderiv ℝ F x (Pi.single i (ev d))^2≤S1 d i x^2+1600*ou (LL d) (x i d)*S0 x^2:=by
    have a (t:ℝ):F (x+t•(Pi.single i (ev d):Cf 41))=(∏ p∈univ.erase (i,d),c p.2 (x p.1 p.2))*(c d (x i d+t)*S0 (x+t•(Pi.single i (ev d):Cf 41))):=by
      simp only [F,C];rw [←mul_assoc,←prod_erase_mul _ _ (mem_univ (i,d))]
      --> ⊢ (∏ x_1 ∈ univ.erase (i, d), c x_1.2 (((x + t • Pi.single i (ev d)) x_1.1).ofLp x_1.2)) * c (i, d).2 (((x + t • Pi.single i (ev d)) (i, d).1).ofLp (i, d).2) * S0 (x + t • Pi.single i (ev d)) = (∏ x_1 ∈ univ.erase (i, d), c x_1.2 ((x x_1.1).ofLp x_1.2)) * c d ((x i).ofLp d + t) * S0 (x + t • Pi.single i (ev d))
      refine congrArg (·*_) (congrArg₂ _ (prod_congr rfl ?_) (by simp [ev]))
      --> ⊢ ∀ x_1 ∈ univ.erase (i, d), … = c x_1.2 ((x x_1.1).ofLp x_1.2)
      rintro ⟨j,k⟩ h;have h:=ne_of_mem_erase h
      --> j : Fin 41;  k : Fin 3;  h✝ : (j, k) ∈ univ.erase (i, d);  h : (j, k) ≠ (i, d)
      --> ⊢ c (j, k).2 (((x + t • Pi.single i (ev d)) (j, k).1).ofLp (j, k).2) = c (j, k).2 ((x (j, k).1).ofLp (j, k).2)
      by_cases e:j=i
      --> e : j = i
      · have:k≠d:=by simpa [e] using h
        simp [e,ev,this]
      --> e : ¬j = i
      simp [e]
    have D:HasDerivAt _ _ _:=(s1.differentiable one_ne_zero x).hasFDerivAt.hasLineDerivAt (Pi.single i (ev d))
    --> D : HasDerivAt (fun t => F (x + t • Pi.single i (ev d))) ((fderiv ℝ F x) (Pi.single i (ev d))) 0
    simp only [a] at D
    --> D : HasDerivAt (fun t => (∏ x_1 ∈ univ.erase (i, d), c x_1.2 ((x x_1.1).ofLp x_1.2)) * (c d ((x i).ofLp d + t) * S0 (x + t • Pi.single i (ev d)))) … 0
    rw [D.unique (((((cs d).differentiable (by simp) _).hasDerivAt.comp_const_add (x i d) 0).fun_mul (S0d d i x)).const_mul _),mul_pow]
    --> ⊢ (∏ x_1 ∈ univ.erase (i, d), c x_1.2 ((x x_1.1).ofLp x_1.2)) ^ 2 * (deriv (c d) ((x i).ofLp d + 0) * S0 (x + 0 • Pi.single i (ev d)) + c d ((x i).ofLp d + 0) * S1 d i x) ^ 2 ≤ …
    refine (mul_le_of_le_one_left (sq_nonneg _) (c1 _ x)).trans ?_
    --> ⊢ (deriv (c d) ((x i).ofLp d + 0) * S0 (x + 0 • Pi.single i (ev d)) + c d ((x i).ofLp d + 0) * S1 d i x) ^ 2 ≤ S1 d i x ^ 2 + 1600 * ou (LL ↑d) ((x i).ofLp d) * S0 x ^ 2
    simpa only [add_zero,zero_smul,ou,Set.mem_Ioo,abs_lt] using (cp d (x i d)).2.2.2 (S1 d i x) (S0 x)
  have N:HI (fun x=>F x^2) _:=⟨(sm.continuous.memLp_of_hasCompactSupport cc).integrable_sq,rfl⟩
  --> N : HI (fun x => F x ^ 2) (∫ (x : Cf 41), F x ^ 2)
  have L:=((enI s1 cc 21).sub (N.mul E)).le (maji H E) fun x=>by
    --> x : Cf 41  ⊢ kin F x + pot x * F x ^ 2 - E * F x ^ 2 ≤ maj E x
    have K:=sum_le_sum (s:=univ) fun i _=>sum_le_sum (s:=univ) fun d _=>kd x i d
    --> K : ∑ i, ∑ i_1, (fderiv ℝ F x) (Pi.single i (ev i_1)) ^ 2 ≤ ∑ i, ∑ i_1, (S1 i_1 i x ^ 2 + 1600 * ou (LL ↑i_1) ((x i).ofLp i_1) * S0 x ^ 2)
    simp only [sum_add_distrib,←sum_mul,←mul_sum] at K
    --> K : … ≤ ∑ x_1, ∑ x_2, S1 x_2 x_1 x ^ 2 + (1600 * ∑ i, ∑ i_1, ou (LL ↑i_1) ((x i).ofLp i_1)) * S0 x ^ 2
    rw [sum_comm (f:=fun i d=>S1 d i x^2)] at K
    --> K : … ≤ ∑ y, ∑ x_1, S1 y x_1 x ^ 2 + …
    have v j:vn (x j)≤vn (x j)*C x^2+(21*oo (x j)+∑ i∈univ.erase j,oo (x i)*vn (x j)):=by
      have p i (_:i∈univ.erase j):=mul_nonneg (oo0 (x i)) (vn0 (x j))
      --> p : ∀ i ∈ univ.erase j, 0 ≤ oo (x i) * vn (x j)
      have:=sum_nonneg p;have:=oo0 (x j);have:=mul_nonneg (vn0 (x j)) (sq_nonneg (C x))
      --> this✝¹ : 0 ≤ ∑ i ∈ univ.erase j, oo (x i) * vn (x j);  this✝ : 0 ≤ oo (x j)
      --> this : 0 ≤ vn (x j) * C x ^ 2
      by_cases! h:∀ i (d:Fin 3),|x i d|<LL d
      --> h : ∀ (i : Fin 41) (d : Fin 3), |(x i).ofLp d| < LL ↑d
      · rw [show C x=1 from prod_eq_one fun p _=>(cp _ _).2.2.1 (h _ _)];/-> ⊢ vn (x j) ≤ vn (x j) * 1 ^ 2 + (21 * oo (x j) + ∑ i ∈ univ.erase j, oo (x i) * vn (x j)) -/ linarith
      --> h : ∃ i d, LL ↑d ≤ |(x i).ofLp d|
      obtain ⟨i,d,h⟩:=h
      --> i : Fin 41;  d : Fin 3;  h : LL ↑d ≤ |(x i).ofLp d|
      have o:1≤oo (x i):=le_trans (by simp only [ou,Set.mem_Ioo,←abs_lt,h.not_gt,if_false,le_refl]) (single_le_sum (f:=fun d:Fin 3=>ou (LL d) (x i d)) (fun _ _=>ou0 ..) (mem_univ d))
      by_cases e:i=j
      --> e : i = j
      · subst e;/-> e : E ≤ 0;  p : ∀ i_1 ∈ univ.erase i, 0 ≤ oo (x i_1) * vn (x i);  this✝¹ : 0 ≤ ∑ i_1 ∈ univ.erase i, oo (x i_1) * vn (x i);  this✝ : 0 ≤ oo (x i);  this : 0 ≤ vn (x i) * C x ^ 2  ⊢ vn (x i) ≤ vn (x i) * C x ^ 2 + (21 * oo (x i) + ∑ i_1 ∈ univ.erase i, oo (x i_1) * vn (x i)) -/ linarith [vnb _ d h]
      --> e : ¬i = j
      linarith [single_le_sum p (mem_erase.2 ⟨e,mem_univ _⟩),mul_le_mul_of_nonneg_right o (vn0 (x j))]
    have V:=sum_le_sum (s:=univ) fun j _=>v j
    --> V : ∑ i, vn (x i) ≤ ∑ i, (vn (x i) * C x ^ 2 + (21 * oo (x i) + ∑ i_1 ∈ univ.erase i, oo (x i_1) * vn (x i)))
    have P:=pairs (fun i j=>1/‖x i-x j‖) fun i j=>by rw [norm_sub_rev]
    --> P : ∑ i, ∑ j, 1 / ‖x i - x j‖ = 2 * ∑ i, ∑ j < i, 1 / ‖x i - x j‖ + ∑ i, 1 / ‖x i - x i‖
    have Q:=mul_le_mul_of_nonneg_left (show C x^2≤1 from c1 _ x) (show 0≤∑ i,∑ j∈Iio i,1/‖x i-x j‖+408/4.228-E from sub_nonneg.2 (e.trans (by positivity)))
    --> Q : (∑ i, ∑ j < i, 1 / ‖x i - x j‖ + 408 / 4.228 - E) * C x ^ 2 ≤ (∑ i, ∑ j < i, 1 / ‖x i - x j‖ + 408 / 4.228 - E) * 1
    have T:(pot x-E)*C x^2≤21*∑ i,oo (x i)-∑ i,vn (x i)+∑ i,∑ j∈univ.erase i,k2 (x i,x j)+(408/4.228-E):=by
      have k a b:k2 (a,b)=1/‖a-b‖/2+oo a*vn b:=by rw [k2,norm_sub_rev]
      simp only [pot,k,sum_add_distrib,sum_erase_eq_sub (mem_univ _),sum_sub_distrib,sub_self,norm_zero,div_zero,zero_div,sub_zero] at V ⊢
      --> V : ∑ i, vn (x i) ≤ ∑ x_1, vn (x x_1) * C x ^ 2 + (∑ x_1, 21 * oo (x x_1) + (∑ x_1, ∑ i, oo (x i) * vn (x x_1) - ∑ x_1, oo (x x_1) * vn (x x_1)))
      --> ⊢ (∑ i, ∑ j < i, 1 / ‖x i - x j‖ - ∑ i, vn (x i) + 408 / 4.228 - E) * C x ^ 2 ≤ 21 * ∑ i, oo (x i) - ∑ i, vn (x i) + (∑ x_1, ∑ x_2, 1 / ‖x x_1 - x x_2‖ / 2 + ∑ x_1, ∑ x_2, oo (x x_1) * vn (x x_2) - (∑ x, 0 + ∑ x_1, oo (x x_1) * vn (x x_1))) + (408 / 4.228 - E)
      simp only [←sum_mul,←mul_sum,←sum_div,sum_const_zero] at V ⊢
      --> V : ∑ i, vn (x i) ≤ (∑ i, vn (x i)) * C x ^ 2 + (21 * ∑ i, oo (x i) + ((∑ i, oo (x i)) * ∑ i, vn (x i) - ∑ x_1, oo (x x_1) * vn (x x_1)))
      --> ⊢ … ≤ 21 * ∑ i, oo (x i) - ∑ i, vn (x i) + ((∑ i, ∑ i_1, 1 / ‖x i - x i_1‖) / 2 + (∑ i, oo (x i)) * ∑ i, vn (x i) - (0 + ∑ x_1, oo (x x_1) * vn (x x_1))) + (408 / 4.228 - E)
      simp only [sub_self,norm_zero,div_zero,sum_const_zero] at P
      --> P : ∑ i, ∑ j, 1 / ‖x i - x j‖ = 2 * ∑ i, ∑ j < i, 1 / ‖x i - x j‖ + 0
      linarith only [V,P,Q]
    have:=mul_le_mul_of_nonneg_right T (sq_nonneg (S0 x))
    --> this : (pot x - E) * C x ^ 2 * S0 x ^ 2 ≤ (21 * ∑ i, oo (x i) - ∑ i, vn (x i) + ∑ i, ∑ j ∈ univ.erase i, k2 (x i, x j) + (408 / 4.228 - E)) * S0 x ^ 2
    rw [show F x^2=C x^2*S0 x^2 from mul_pow ..]
    --> ⊢ kin F x + pot x * (C x ^ 2 * S0 x ^ 2) - E * (C x ^ 2 * S0 x ^ 2) ≤ maj E x
    simp only [kin,maj,←sum_div,oo] at this ⊢;linarith only [this,K]
  --> L : (Sy 21).energy F - E * ∫ (x : Cf 41), F x ^ 2 ≤ EU - E
  have n0:0≤∫ x,F x^2:=integral_nonneg fun _=>sq_nonneg _
  clear_value F
  have np:0<∫ x,F x^2:=n0.lt_of_ne fun z=>by
    --> z : 0 = ∫ (x : Cf 41), F x ^ 2  ⊢ False
    have a:=(integral_eq_zero_iff_of_nonneg (fun _=>sq_nonneg _) N.i).1 z.symm
    --> a : (fun x => F x ^ 2) =ᵐ[volume] 0
    have:F=fun _=>0:=Measure.eq_of_ae_eq (μ:=volume) (a.mono fun x h=>by simpa using h) sm.continuous continuous_const
    --> this : F = fun x => 0
    simp [ene,this,kin] at L;/-> L : E ≤ EU -/ linarith
  let a:=(√(∫ x,F x^2))⁻¹
  have a2:a^2=(∫ x,F x^2)⁻¹:=by rw [inv_pow,sq_sqrt n0]
  refine ⟨fun x=>a*F x,⟨contDiff_const.mul sm,cc.mul_left,⟨fun i j p q x=>by simp only [pa i j p q x,mul_neg],fun x h=>rg x (right_ne_zero_of_mul h)⟩,by simp only [mul_pow,integral_const_mul,a2,inv_mul_cancel₀ np.ne']⟩,?_⟩
  --> ⊢ ((Sy 21).energy fun x => a * F x) < E
  have:(Sy 21).energy (fun x=>a*F x)=a^2*(Sy 21).energy F:=by
    rw [ene,ene,←integral_const_mul];congr 1;ext x
    --> x : Cf 41  ⊢ kin (fun x => a * F x) x + pot x * (a * F x) ^ 2 = a ^ 2 * (kin F x + pot x * F x ^ 2)
    simp only [kin,fderiv_const_mul (s1.differentiable one_ne_zero x),ContinuousLinearMap.smul_apply,smul_eq_mul,mul_pow,←sum_div,←mul_sum];/-> ⊢ (a ^ 2 * ∑ i, ∑ i_1, (fderiv ℝ F x) (Pi.single i (ev i_1)) ^ 2) / 2 + pot x * (a ^ 2 * F x ^ 2) = a ^ 2 * ((∑ i, ∑ i_1, (fderiv ℝ F x) (Pi.single i (ev i_1)) ^ 2) / 2 + pot x * F x ^ 2) -/ ring
  rw [this,a2,inv_mul_lt_iff₀ np];/-> ⊢ (Sy 21).energy F < (∫ (x : Cf 41), F x ^ 2) * E -/ linarith
end
noncomputable section
open MeasureTheory Finset Real Numerics
open scoped RealInnerProductSpace
def bb (c k:ℕ) (Y:C1) (x:Space):=Y.1 (‖x-Nu (c/4)‖⁻¹•(x-Nu (c/4)))*Uf c k ‖x-Nu (c/4)‖
lemma bbi {c e} (h:e/4=c/4) (k l Y W):ip (bb c k Y) (bb e l W)=⟪JJ Y,JJ W⟫*∫ r in Set.Ioi 0,r^2*(Uf c k r*Uf e l r):=by
  rw [JJi,←polp _ (fun x=>Y.1 x*W.1 x),ip,←integral_add_right_eq_self _ (Nu (c/4))]
  --> ⊢ ∫ (x : Space), bb c k Y (x + Nu (c / 4)) * bb e l W (x + Nu (c / 4)) ∂volume = ∫ (x : Space), ↑Y (‖x‖⁻¹ • x) * ↑W (‖x‖⁻¹ • x) * (Uf c k ‖x‖ * Uf e l ‖x‖)
  congr 1;ext x;simp only [bb,h,add_sub_cancel_right];/-> x : Space  ⊢ ↑Y (‖x‖⁻¹ • x) * Uf c k ‖x‖ * (↑W (‖x‖⁻¹ • x) * Uf e l ‖x‖) = … -/ ring
lemma bbs (H:Facts) {c} (hc:c<8) (k:Fin 4) {Y} (h:‖JJ Y‖=1):Sq (bb c k Y):=by
  have m:=(c1d Y).continuous.measurable
  --> m : Measurable ↑Y
  refine (memLp_two_iff_integrable_sq (Measurable.aestronglyMeasurable (by unfold bb;fun_prop))).2 (.of_integral_ne_zero ?_)
  --> ⊢ ∫ (a : Space), bb c (↑k) Y a ^ 2 ≠ 0
  simp only [sq];rw [←ip,bbi rfl,Uo H c hc];/-> ⊢ (⟪JJ Y, JJ Y⟫ * if k = k then 1 else 0) ≠ 0 -/ simp [h]
lemma aen (a r):∀ᵐ x:Space,‖x-Nu a‖≠r:=by
  simpa [ae_iff,Metric.sphere,dist_eq_norm] using Measure.addHaar_sphere volume (Nu a) r
lemma bbz {c e} (h:c/4=0) (g:e/4=1) (k l Y W):ip (bb c k Y) (bb e l W)=0:=by
  apply integral_eq_zero_of_ae
  --> ⊢ (fun a => bb c k Y a * bb e l W a) =ᵐ[volume] 0
  filter_upwards [aen 0 2.2] with x n
  --> x : Space;  n : ‖x - Nu 0‖ ≠ 2.2  ⊢ bb c k Y x * bb e l W x = 0 x
  rcases n.lt_or_gt with a|a
  --> a : ‖x - Nu 0‖ < 2.2
  · simp [bb,Uz e l (r:=‖x-Nu (e/4)‖) (by rw [g];change 2.028<_;/-> ⊢ 2.028 < ‖x - Nu 1‖ -/ linarith [tri x])]
  --> a : 2.2 < ‖x - Nu 0‖
  · simp [bb,Uz c k (r:=‖x-Nu (c/4)‖) (by rw [h];/-> ⊢ R 0 < ‖x - Nu 0‖ -/ exact a)]
lemma Tst.w {f w:Space → ℝ} (h:Tst f) (c:Continuous w):Integrable fun x=>w x*f x^2:=by
  simp only [sq];/-> ⊢ Integrable (fun x => w x * (f x * f x)) volume -/ exact (c.mul (h.d.continuous.mul h.d.continuous)).integrable_of_hasCompactSupport h.c.mul_left.mul_left
def eb (a:ℕ) (f:Space → ℝ):=(Metric.ball (Nu a) (R a)).indicator fun x=>0.4995*gr f x+(Om a ‖x-Nu a‖*f x^2-Z a/‖x-Nu a‖*f x^2)
lemma ebi (a) {f} (h:Tst f):Integrable (eb a f):=((h.g.const_mul _).fun_add ((h.w (by fun_prop)).sub' (domi (g:=ga 1 0) (((coul1 one_pos 0 (Nu a)).mul (Z a)).cg (fun x=>by ring) rfl).i (by unfold ga;fun_prop) (gap _ _) h.d.continuous h.c))).indicator measurableSet_ball
lemma ballb (H:Facts) {a} (ha:a<2) {ι:Type} [Fintype ι] (l:ι → Fin 3) (Y:ι → C1) (o:Orthonormal ℝ fun i=>JJ (Y i)) (hY:∀ f,12*(⟪JJ f,JJ f⟫-∑ i,⟪JJ (Y i),JJ f⟫^2)+∑ i,lv (l i)*⟪JJ (Y i),JJ f⟫^2≤QQ f f) {f} (h:Tst f):∑ i,∑ k:Fin 4,-lam (4*a+l i) k*ip (bb (4*a+l i) k (Y i)) f^2≤∫ x,eb a f x:=by
  have c0:=h.d.continuous
  --> c0 : Continuous f
  have c1:=h.d.continuous_fderiv one_ne_zero
  --> c1 : Continuous (fderiv ℝ f)
  have cy i:=(c1d (Y i)).continuous
  --> cy : ∀ (i : ι), Continuous ↑(Y i)
  have df x:=(h.d.differentiable one_ne_zero x).hasFDerivAt
  --> df : ∀ (x : Space), HasFDerivAt f (fderiv ℝ f x) x
  let g i (r:ℝ):=∫ w:Sp,(Y i).1 w*f (r•w.1+Nu a)
  let d i (r:ℝ):=∫ w:Sp,(Y i).1 w*fderiv ℝ f (r•w.1+Nu a) w
  have cg i:Continuous (g i):=scont (by fun_prop)
  have cd i:Continuous (d i):=scont (by fun_prop)
  have D i r:HasDerivAt (g i) (d i r) r:=sder (G:=fun r w=>(Y i).1 w*fderiv ℝ f (r•w.1+Nu a) w) (fun r w=>(((df _).comp_hasDerivAt r (((hasDerivAt_id' r).smul_const w.1).add_const (Nu a))).const_mul ((Y i).1 w)).congr_deriv (by simp)) (by fun_prop) (by fun_prop) r
  have ce i:=renc a (l i) (cg i) (cd i)
  --> ce : ∀ (i : ι), Continuous (ren a (↑(l i)) (g i) (d i))
  trans ∑ i,∫ r in 0..R a,ren a (l i) (g i) (d i) r
  --> ⊢ … ≤ ∑ i, ∫ (r : ℝ) in 0..R a, ren a (↑(l i)) (g i) (d i) r
  · refine sum_le_sum fun i _=>?_
    --> i : ι;  x✝ : i ∈ univ
    --> ⊢ ∑ k, -lam (4 * a + ↑(l i)) ↑k * ip (bb (4 * a + ↑(l i)) (↑k) (Y i)) f ^ 2 ≤ ∫ (r : ℝ) in 0..R a, ren a (↑(l i)) (g i) (d i) r
    have e:(4*a+l i)/4=a:=by omega
    have t (k:Fin 4):ip (bb (4*a+l i) k (Y i)) f=rco (4*a+l i) k (g i):=by
      rw [rco,←Ui _ _ (g:=g i) (fun _ r=>r*g i r) (fun _=>continuous_id.mul (cg i)) (fun _ _ _ _=>rfl),ip,←integral_add_right_eq_self _ (Nu a),polar ((imul (bbs H (by omega) k (o.1 i)) h.s).comp_add_right _)]
      --> ⊢ ∫ (r : ℝ) in Set.Ioi 0, r ^ 2 * ∫ (w : ↑Sp), bb (4 * a + ↑(l i)) (↑k) (Y i) (r • ↑w + Nu a) * f (r • ↑w + Nu a) = ∫ (r : ℝ) in Set.Ioi 0, r ^ 2 * (Uf (4 * a + ↑(l i)) (↑k) r * g i r)
      refine setIntegral_congr_fun measurableSet_Ioi fun r (p:0<r)=>congrArg _ ?_
      --> r : ℝ;  p : 0 < r  ⊢ … = Uf (4 * a + ↑(l i)) (↑k) r * g i r
      simp only [g,bb,e,add_sub_cancel_right,nrw p,inv_smul_smul₀ p.ne',←integral_const_mul];refine integral_congr_ae (.of_forall fun w=>?_);dsimp only;/-> w : ↑Sp  ⊢ ↑(Y i) ↑w * Uf (4 * a + ↑(l i)) (↑k) r * f (r • ↑w + Nu a) = Uf (4 * a + ↑(l i)) (↑k) r * (↑(Y i) ↑w * f (r • ↑w + Nu a)) -/ ring
    have:=radial H (4*a+l i) (by omega) (D i) (cd i)
    --> this : -∑ k ∈ range 4, lam (4 * a + ↑(l i)) k * rco (4 * a + ↑(l i)) k (g i) ^ 2 ≤ ∫ (r : ℝ) in 0..R ((4 * a + ↑(l i)) / 4), ren ((4 * a + ↑(l i)) / 4) ((4 * a + ↑(l i)) % 4) (g i) (d i) r
    rw [e,show (4*a+l i)%4=l i by omega,sum_range] at this
    --> this : -∑ i_1, lam (4 * a + ↑(l i)) ↑i_1 * rco (4 * a + ↑(l i)) (↑i_1) (g i) ^ 2 ≤ ∫ (r : ℝ) in 0..R a, ren a (↑(l i)) (g i) (d i) r
    simpa only [t,neg_mul,sum_neg_distrib] using this
  --> ⊢ ∑ i, ∫ (r : ℝ) in 0..R a, ren a (↑(l i)) (g i) (d i) r ≤ ∫ (x : Space), eb a f x
  let A (r:ℝ):=∫ w:Sp,0.4995*(r^2*gr f (r•w.1+Nu a))+wr a 0 r*f (r•w.1+Nu a)^2
  have cA:Continuous A:=scont (by unfold gr wr;/-> ⊢ Continuous fun z => 0.4995 * (z.1 ^ 2 * ∑ d, (fderiv ℝ f (z.1 • ↑z.2 + Nu a)) (ev d) ^ 2) + (z.1 ^ 2 * Om a z.1 - Z a * z.1 + 0.4995 * (↑0 * (↑0 + 1))) * f (z.1 • ↑z.2 + Nu a) ^ 2 -/ fun_prop)
  have e:∫ x,eb a f x=∫ r in 0..R a,A r:=by
    rw [←integral_add_right_eq_self _ (Nu a),polar ((ebi a h).comp_add_right _),intervalIntegral.integral_of_le (Rp a).le,integral_Ioc_eq_integral_Ioo,←Set.Ioi_inter_Iio,←setIntegral_indicator measurableSet_Iio]
    --> ⊢ ∫ (r : ℝ) in Set.Ioi 0, r ^ 2 * ∫ (w : ↑Sp), eb a f (r • ↑w + Nu a) = ∫ (x : ℝ) in Set.Ioi 0, (Set.Iio (R a)).indicator A x ∂volume
    refine setIntegral_congr_fun measurableSet_Ioi fun r (p:0<r)=>?_
    --> r : ℝ;  p : 0 < r  ⊢ r ^ 2 * ∫ (w : ↑Sp), eb a f (r • ↑w + Nu a) = (Set.Iio (R a)).indicator A r
    simp only [eb,Set.indicator,mem_ball_iff_norm,add_sub_cancel_right,nrw p,Set.mem_Iio]
    --> ⊢ (r ^ 2 * ∫ (w : ↑Sp), if r < R a then 0.4995 * gr f (r • ↑w + Nu a) + (Om a r * f (r • ↑w + Nu a) ^ 2 - Z a / r * f (r • ↑w + Nu a) ^ 2) else 0) = if r < R a then A r else 0
    split_ifs
    --> h✝ : r < R a  ⊢ r ^ 2 * ∫ (w : ↑Sp), … = A r
    · simp only [A,←integral_const_mul,wr];congr 1;ext;push_cast;field_simp;/-> x✝ : ↑Sp  ⊢ r * (r * 0.4995 * gr f (r • ↑x✝ + Nu a) + f (r • ↑x✝ + Nu a) ^ 2 * (r * Om a r - Z a)) = r ^ 2 * 0.4995 * gr f (r • ↑x✝ + Nu a) + f (r • ↑x✝ + Nu a) ^ 2 * (r * (r * Om a r - Z a) + 0.4995 * 0 * (0 + 1)) -/ ring
    --> h✝ : ¬r < R a  ⊢ r ^ 2 * ∫ (w : ↑Sp), 0 = 0
    simp
  rw [e,←intervalIntegral.integral_finset_sum fun i _=>(ce i).intervalIntegrable _ _]
  --> ⊢ ∫ (x : ℝ) in 0..R a, ∑ i, ren a (↑(l i)) (g i) (d i) x ≤ ∫ (r : ℝ) in 0..R a, A r
  refine intervalIntegral.integral_mono_on (Rp a).le ((continuous_finset_sum _ fun i _=>ce i).intervalIntegrable _ _) (cA.intervalIntegrable _ _) fun r hr=>?_
  --> r : ℝ;  hr : r ∈ Set.Icc 0 (R a)  ⊢ ∑ i, ren a (↑(l i)) (g i) (d i) r ≤ A r
  have w:0≤wr a 3 r:=by
    rcases le_total r (rr a 0) with k|k
    --> k : r ≤ rr a 0
    · unfold wr;push_cast;/-> ⊢ 0 ≤ r ^ 2 * Om a r - Z a * r + 0.4995 * (3 * (3 + 1)) -/ nlinarith only [mul_nonneg (sq_nonneg r) (Om0 H ha hr.1 k),rZ a,Zp a,k]
    --> k : rr a 0 ≤ r
    obtain ⟨j,hj,p,q⟩:=cell (rr a) 199999 k (hr.2.trans (rN a).ge)
    --> j : ℕ;  hj : j < 199999 + 1;  p : rr a j ≤ r;  q : r ≤ rr a (j + 1)
    have:=VVl H (4*a+3) (r:=r) hj
    --> this : rr ((4 * a + 3) / 4) j ≤ r → r ≤ rr ((4 * a + 3) / 4) (j + 1) → r ^ 2 * VV (4 * a + 3) j ≤ wr ((4 * a + 3) / 4) ((4 * a + 3) % 4) r
    rw [show (4*a+3)/4=a by omega,show (4*a+3)%4=3 by omega] at this
    --> this : rr a j ≤ r → r ≤ rr a (j + 1) → r ^ 2 * VV (4 * a + 3) j ≤ wr a 3 r
    exact (mul_nonneg (sq_nonneg r) (H.2.2.2.2.2.2.2.2.2.2.2.1 a ha j hj)).trans (this p q)
  let F:C1:=⟨fun x=>f (r•x+Nu a),h.d.comp (f:=fun x:Space=>r•x+Nu a) (by fun_prop)⟩
  let G:C(Sp,ℝ):=⟨fun w=>fderiv ℝ f (r•w.1+Nu a) w,by fun_prop⟩
  have e:A r=0.4995*(r^2*⟪cl G,cl G⟫+QQ F F)+wr a 0 r*⟪JJ F,JJ F⟫:=by
    rw [QQe]
    --> ⊢ A r = 0.4995 * (r ^ 2 * ⟪cl G, cl G⟫ + ∑ d, ⟪(KK d) F, (KK d) F⟫) + wr a 0 r * ⟪JJ F, JJ F⟫
    have i:HI (fun w=>G w*G w) ⟪cl G,cl G⟫:=⟨sint (G*G).2,(cli G G).symm⟩
    refine (((((i.mul (r^2)).add (HI.sum univ fun d _=>KKi d F F)).mul 0.4995).add ((JJh F F).mul (wr a 0 r))).cg (fun w=>?_) rfl).e
    --> w : ↑Sp
    --> ⊢ 0.4995 * (r ^ 2 * (G w * G w) + ∑ i, Lz i ↑F ↑w * Lz i ↑F ↑w) + wr a 0 r * (↑F ↑w * ↑F ↑w) = 0.4995 * (r ^ 2 * gr f (r • ↑w + Nu a)) + wr a 0 r * f (r • ↑w + Nu a) ^ 2
    have z d:Lz d F.1 w=fderiv ℝ f (r•w.1+Nu a) (r•vf d w):=by
      have:HasFDerivAt F.1 _ w.1:=(df _).comp w.1 (((hasFDerivAt_id (𝕜:=ℝ) w.1).const_smul r).add_const (Nu a))
      --> this : HasFDerivAt (↑F) (fderiv ℝ f (r • ↑w + Nu a) ∘SL (r • ContinuousLinearMap.id ℝ Space)) ↑w
      rw [Lz,this.fderiv];/-> ⊢ (fderiv ℝ f (r • ↑w + Nu a) ∘SL (r • ContinuousLinearMap.id ℝ Space)) (vf d ↑w) = … -/ rfl
    congr 2
    swap;/-> ⊢ ↑F ↑w * ↑F ↑w = f (r • ↑w + Nu a) ^ 2 -/ exact (sq _).symm
    --> ⊢ r ^ 2 * (G w * G w) + ∑ i, Lz i ↑F ↑w * Lz i ↑F ↑w = r ^ 2 * gr f (r • ↑w + Nu a)
    simp only [z,G,gr,ContinuousMap.coe_mk]
    --> ⊢ r ^ 2 * ((fderiv ℝ f (r • ↑w + Nu a)) ↑w * (fderiv ℝ f (r • ↑w + Nu a)) ↑w) + ∑ x, (fderiv ℝ f (r • ↑w + Nu a)) (r • vf x ↑w) * (fderiv ℝ f (r • ↑w + Nu a)) (r • vf x ↑w) = r ^ 2 * ∑ d, (fderiv ℝ f (r • ↑w + Nu a)) (ev d) ^ 2
    generalize fderiv ℝ f (r•w.1+Nu a)=L
    --> L : Space →L[ℝ] ℝ
    --> ⊢ r ^ 2 * (L ↑w * L ↑w) + ∑ x, L (r • vf x ↑w) * L (r • vf x ↑w) = r ^ 2 * ∑ d, L (ev d) ^ 2
    have u:L w=L (∑ d,w.1 d•ev d):=congrArg L (by ext d;/-> cd : ∀ (i : ι), Continuous (d✝ i);  D : ∀ (i : ι) (r : ℝ), HasDerivAt (g i) (d✝ i r) r;  ce : ∀ (i : ι), Continuous (ren a (↑(l i)) (g i) (d✝ i));  d : Fin 3  ⊢ (↑w).ofLp d = (∑ d, (↑w).ofLp d • ev d).ofLp d -/ fin_cases d <;> simp [ev,Fin.sum_univ_three])
    have n:=nsq w.1
    --> n : ‖↑w‖ ^ 2 = ∑ d, (↑w).ofLp d ^ 2
    rw [u];simp [Fin.sum_univ_three,vf] at n ⊢
    --> n : 1 = (↑w).ofLp 0 ^ 2 + (↑w).ofLp 1 ^ 2 + (↑w).ofLp 2 ^ 2  ⊢ (long)
    linear_combination -r^2*(L (ev 0)^2+L (ev 1)^2+L (ev 2)^2)*n
  have eg i:⟪JJ (Y i),JJ F⟫=g i r:=JJi _ _
  have ed i:⟪JJ (Y i),cl G⟫=d i r:=cli _ _
  have b1:=mul_le_mul_of_nonneg_left (bes o (JJ F)) w
  --> b1 : wr a 3 r * ∑ i, ⟪JJ (Y i), JJ F⟫ ^ 2 ≤ wr a 3 r * ⟪JJ F, JJ F⟫
  have b2:=mul_le_mul_of_nonneg_left (bes o (cl G)) (sq_nonneg r)
  --> b2 : r ^ 2 * ∑ i, ⟪JJ (Y i), cl G⟫ ^ 2 ≤ r ^ 2 * ⟪cl G, cl G⟫
  have b3:=hY F
  --> b3 : 12 * (⟪JJ F, JJ F⟫ - ∑ i, ⟪JJ (Y i), JJ F⟫ ^ 2) + ∑ i, lv ↑(l i) * ⟪JJ (Y i), JJ F⟫ ^ 2 ≤ (QQ F) F
  simp only [eg,ed,e,ren,wr,lv,add_mul _ _ (g _ r^2),mul_assoc (0.4995:ℝ),sum_add_distrib,←mul_sum] at b1 b2 b3 ⊢
  --> b1 : (r ^ 2 * Om a r - Z a * r + 0.4995 * (↑3 * (↑3 + 1))) * ∑ x, g x r ^ 2 ≤ (r ^ 2 * Om a r - Z a * r + 0.4995 * (↑3 * (↑3 + 1))) * ⟪JJ F, JJ F⟫
  --> b2 : r ^ 2 * ∑ x, d x r ^ 2 ≤ r ^ 2 * ⟪cl G, cl G⟫
  --> b3 : 12 * (⟪JJ F, JJ F⟫ - ∑ x, g x r ^ 2) + ∑ i, ↑↑(l i) * (↑↑(l i) + 1) * g i r ^ 2 ≤ (QQ F) F
  --> ⊢ 0.4995 * (r ^ 2 * ∑ i, d i r ^ 2) + ((r ^ 2 * Om a r - Z a * r) * ∑ i, g i r ^ 2 + 0.4995 * ∑ i, ↑↑(l i) * (↑↑(l i) + 1) * g i r ^ 2) ≤ 0.4995 * (r ^ 2 * ⟪cl G, cl G⟫ + (QQ F) F) + (r ^ 2 * Om a r - Z a * r + 0.4995 * (↑0 * (↑0 + 1))) * ⟪JJ F, JJ F⟫
  push_cast at b1 ⊢;/-> b1 : (r ^ 2 * Om a r - Z a * r + 0.4995 * (3 * (3 + 1))) * ∑ x, g x r ^ 2 ≤ (r ^ 2 * Om a r - Z a * r + 0.4995 * (3 * (3 + 1))) * ⟪JJ F, JJ F⟫  ⊢ … ≤ … + (r ^ 2 * Om a r - Z a * r + 0.4995 * (0 * (0 + 1))) * ⟪JJ F, JJ F⟫ -/ linarith only [b1,b2,b3]
def Wf (x:Space):=Ph 0 ‖x-Nu 0‖+Ph 1 ‖x-Nu 1‖-mu0-nu0-vn x
lemma Wfi (f) (h:Tst f):Integrable fun x=>Wf x*f x^2:=by
  simp only [Wf,sub_mul _ (vn _)]
  --> ⊢ Integrable (fun x => (Ph 0 ‖x - Nu 0‖ + Ph 1 ‖x - Nu 1‖ - mu0 - nu0) * f x ^ 2 - vn x * f x ^ 2) volume
  exact (h.w (by fun_prop)).sub' (domi vni (by unfold ga;fun_prop) (gap _ _) h.d.continuous h.c)
lemma outer (H:Facts) (a) (ha:a<2) {x} (h:x∈region) (k:R a≤‖x-Nu a‖):AA a ‖x-Nu a‖≤Ph a ‖x-Nu a‖-Z a/‖x-Nu a‖:=by
  have n:‖x-Nu a‖≤9:=by
    apply le_of_sq_le_sq _ (by norm_num)
    --> ⊢ ‖x - Nu a‖ ^ 2 ≤ 9 ^ 2
    obtain ⟨p,q,r⟩:=h
    --> p : |x.ofLp 0| < 2.9;  q : |x.ofLp 1| < 4.1;  r : |x.ofLp 2| < 4.8
    rw [abs_lt] at p q r
    --> p : -2.9 < x.ofLp 0 ∧ x.ofLp 0 < 2.9;  q : -4.1 < x.ofLp 1 ∧ x.ofLp 1 < 4.1
    --> r : -4.8 < x.ofLp 2 ∧ x.ofLp 2 < 4.8
    have:x 0^2≤9:=by nlinarith only [p.1,p.2]
    have:x 1^2≤17:=by nlinarith only [q.1,q.2]
    rw [nsq];/-> ⊢ ∑ d, (x - Nu a).ofLp d ^ 2 ≤ 9 ^ 2 -/ interval_cases a <;> simp [Fin.sum_univ_three,Nu,nc] <;> nlinarith [r.1,r.2]
  obtain ⟨j,hj,p,q⟩:=cell (ro a) 1499 (x:=‖x-Nu a‖) (by simpa [ro]) (by norm_num [ro];/-> ⊢ ‖x - Nu a‖ ≤ R a + 7 -/ linarith [Rb a])
  --> j : ℕ;  hj : j < 1499 + 1;  p : ro a j ≤ ‖x - Nu a‖;  q : ‖x - Nu a‖ ≤ ro a (j + 1)
  have r:0<ro a j:=by have:=Rp a;unfold ro;/-> this : 0 < R a  ⊢ 0 < R a + 7 * (↑j / 1500) ^ 2 -/ positivity
  linarith [(H.2.2.2.1 a ha).2.2.2 j hj,lowle a r.le p q,AAm H ha (norm_nonneg _) q,div_le_div_of_nonneg_left (Zp a).le r p]
lemma ebs (H:Facts) {f} (h:Tst f) (x):eb 0 f x+eb 1 f x≤0.4995*gr f x+(Wf x+nu0)*f x^2:=by
  have t:=tri x
  --> t : 4.228 ≤ ‖x - Nu 0‖ + ‖x - Nu 1‖
  have g:=gr0 f x
  --> g : 0 ≤ gr f x
  have R0:R 0=2.2:=rfl
  have R1:R 1=2.028:=rfl
  simp only [eb,Set.indicator,mem_ball_iff_norm]
  --> ⊢ ((if ‖x - Nu 0‖ < R 0 then 0.4995 * gr f x + (Om 0 ‖x - Nu 0‖ * f x ^ 2 - Z 0 / ‖x - Nu 0‖ * f x ^ 2) else 0) + if ‖x - Nu 1‖ < R 1 then 0.4995 * gr f x + (Om 1 ‖x - Nu 1‖ * f x ^ 2 - Z 1 / ‖x - Nu 1‖ * f x ^ 2) else 0) ≤ …
  by_cases z:f x=0
  --> z : f x = 0
  · rw [z];/-> ⊢ ((if ‖x - Nu 0‖ < R 0 then 0.4995 * gr f x + (Om 0 ‖x - Nu 0‖ * 0 ^ 2 - Z 0 / ‖x - Nu 0‖ * 0 ^ 2) else 0) + if ‖x - Nu 1‖ < R 1 then 0.4995 * gr f x + (Om 1 ‖x - Nu 1‖ * 0 ^ 2 - Z 1 / ‖x - Nu 1‖ * 0 ^ 2) else 0) ≤ 0.4995 * gr f x + (Wf x + nu0) * 0 ^ 2 -/ split_ifs <;> linarith
  --> z : ¬f x = 0
  have m {a b:ℝ} (h:a≤b):=mul_le_mul_of_nonneg_right h (sq_nonneg (f x))
  --> m : ∀ {a b : ℝ}, a ≤ b → a * f x ^ 2 ≤ b * f x ^ 2
  have o a ha k y p q:=m ((AAm H ha (x:=y) p q).trans (outer H a ha (h.z x z) k))
  --> o : ∀ a < 2, R a ≤ ‖x - Nu a‖ → ∀ (y : ℝ), 0 ≤ y → y ≤ ‖x - Nu a‖ → AA a y * f x ^ 2 ≤ (Ph a ‖x - Nu a‖ - Z a / ‖x - Nu a‖) * f x ^ 2
  simp only [Wf,Om,vn,sum_range_succ,sum_range_zero,Nat.reduceSub]
  --> ⊢ ((if ‖x - Nu 0‖ < R 0 then 0.4995 * gr f x + ((Ph 0 ‖x - Nu 0‖ + AA 1 (4.228 - ‖x - Nu 0‖) - mu0) * f x ^ 2 - Z 0 / ‖x - Nu 0‖ * f x ^ 2) else 0) + if ‖x - Nu 1‖ < R 1 then 0.4995 * gr f x + ((Ph 1 ‖x - Nu 1‖ + AA 0 (4.228 - ‖x - Nu 1‖) - mu0) * f x ^ 2 - Z 1 / ‖x - Nu 1‖ * f x ^ 2) else 0) ≤ 0.4995 * gr f x + (Ph 0 ‖x - Nu 0‖ + Ph 1 ‖x - Nu 1‖ - mu0 - nu0 - (0 + Z 0 / ‖x - Nu 0‖ + Z 1 / ‖x - Nu 1‖) + nu0) * f x ^ 2
  split_ifs
  --> h✝¹ : ‖x - Nu 0‖ < R 0;  h✝ : ‖x - Nu 1‖ < R 1  ⊢ … + (0.4995 * gr f x + …) ≤ …
  · linarith
  --> h✝¹ : ‖x - Nu 0‖ < R 0;  h✝ : ¬‖x - Nu 1‖ < R 1
  --> ⊢ 0.4995 * gr f x + ((Ph 0 ‖x - Nu 0‖ + AA 1 (4.228 - ‖x - Nu 0‖) - mu0) * f x ^ 2 - Z 0 / ‖x - Nu 0‖ * f x ^ 2) + 0 ≤ 0.4995 * gr f x + (Ph 0 ‖x - Nu 0‖ + Ph 1 ‖x - Nu 1‖ - mu0 - nu0 - (0 + Z 0 / ‖x - Nu 0‖ + Z 1 / ‖x - Nu 1‖) + nu0) * f x ^ 2
  · linarith [o 1 (by simp) (by linarith) (4.228-‖x-Nu 0‖) (by linarith) (by linarith)]
  --> h✝¹ : ¬‖x - Nu 0‖ < R 0;  h✝ : ‖x - Nu 1‖ < R 1  ⊢ 0 + (0.4995 * gr f x + …) ≤ …
  · linarith [o 0 (by simp) (by linarith) (4.228-‖x-Nu 1‖) (by linarith) (by linarith)]
  --> h✝¹ : ¬‖x - Nu 0‖ < R 0;  h✝ : ¬‖x - Nu 1‖ < R 1
  --> ⊢ 0 + 0 ≤ 0.4995 * gr f x + (Ph 0 ‖x - Nu 0‖ + Ph 1 ‖x - Nu 1‖ - mu0 - nu0 - (0 + Z 0 / ‖x - Nu 0‖ + Z 1 / ‖x - Nu 1‖) + nu0) * f x ^ 2
  · linarith [o 0 (by simp) (by linarith) (R 0) (by linarith) (by linarith),o 1 (by simp) (by linarith) (R 1) (by linarith) (by linarith),m H.2.2.2.2.1]
def zz:ℝ:=∑ a∈range 2,∑ l∈range 3,∑ k∈range 4,(2*(l:ℝ)+1)*log (1+exp (10*(nu0+lam (4*a+l) k)))
lemma base (H:Facts):Flg (fun f=>qq Wf f-0.0005*∫ x,gr f x) (-nu0) zz:=by
  obtain ⟨n,hn,Y,o,hY⟩:=harm
  --> n : Fin 3 → ℕ;  hn : ∀ (l : Fin 3), n l ≤ 2 * ↑l + 1;  Y : (l : Fin 3) × Fin (n l) → ↥C1
  --> o : Orthonormal ℝ fun i => JJ (Y i)
  --> hY : ∀ (f : ↥C1), 12 * (⟪JJ f, JJ f⟫ - ∑ i, ⟪JJ (Y i), JJ f⟫ ^ 2) + ∑ i, lv ↑i.fst * ⟪JJ (Y i), JJ f⟫ ^ 2 ≤ (QQ f) f
  refine ⟨Fin 2×(Σ l,Fin (n l))×Fin 4,inferInstance,fun p=>bb (4*p.1.val+p.2.1.1) p.2.2 (Y p.2.1),fun p=> -nu0+ -lam (4*p.1.val+p.2.1.1) p.2.2,⟨fun p=>bbs H (by omega) _ (o.1 _),?_⟩,?_,fun f h=>?_⟩
  --> ⊢ ∀ (i j : Fin 2 × ((l : Fin 3) × Fin (n l)) × Fin 4), ip (bb (4 * ↑i.1 + ↑i.2.1.fst) (↑i.2.2) (Y i.2.1)) (bb (4 * ↑j.1 + ↑j.2.1.fst) (↑j.2.2) (Y j.2.1)) = if i = j then 1 else 0
  · rintro ⟨a,i,k⟩ ⟨b,j,l⟩
    --> a : Fin 2;  i : (l : Fin 3) × Fin (n l);  k : Fin 4;  b : Fin 2;  j : (l : Fin 3) × Fin (n l)
    --> l : Fin 4
    --> ⊢ ip (bb (4 * ↑(a, i, k).1 + ↑(a, i, k).2.1.fst) (↑(a, i, k).2.2) (Y (a, i, k).2.1)) (bb (4 * ↑(b, j, l).1 + ↑(b, j, l).2.1.fst) (↑(b, j, l).2.2) (Y (b, j, l).2.1)) = if (a, i, k) = (b, j, l) then 1 else 0
    dsimp only
    --> ⊢ ip (bb (4 * ↑a + ↑i.fst) (↑k) (Y i)) (bb (4 * ↑b + ↑j.fst) (↑l) (Y j)) = …
    by_cases e:a=b
    --> e : a = b
    · subst e;rw [bbi (by omega),orthonormal_iff_ite.1 o]
      --> ⊢ (if i = j then 1 else 0) * ∫ (r : ℝ) in Set.Ioi 0, r ^ 2 * (Uf (4 * ↑a + ↑i.fst) (↑k) r * Uf (4 * ↑a + ↑j.fst) (↑l) r) = if (a, i, k) = (a, j, l) then 1 else 0
      by_cases e:i=j
      --> e : i = j
      · subst e;rw [Uo H _ (by omega)];/-> ⊢ ((if i = i then 1 else 0) * if k = l then 1 else 0) = if (a, i, k) = (a, i, l) then 1 else 0 -/ simp
      --> e : ¬i = j
      simp [e]
    --> e : ¬a = b
    rw [if_neg (by simp [e])]
    --> ⊢ ip (bb (4 * ↑a + ↑i.fst) (↑k) (Y i)) (bb (4 * ↑b + ↑j.fst) (↑l) (Y j)) = 0
    by_cases z:a.val=0
    --> z : ↑a = 0
    · exact bbz (by omega) (by omega) ..
    --> z : ¬↑a = 0
    rw [ipc];/-> ⊢ ip (bb (4 * ↑b + ↑j.fst) (↑l) (Y j)) (bb (4 * ↑a + ↑i.fst) (↑k) (Y i)) = 0 -/ exact bbz (by omega) (by omega) ..
  --> ⊢ ∑ i, log (1 + rexp (-10 * (fun p => -nu0 + -lam (4 * ↑p.1 + ↑p.2.1.fst) ↑p.2.2) i)) ≤ zz
  · simp only [zz,sum_range,Fintype.sum_prod_type,Fintype.sum_sigma,sum_const,card_univ,Fintype.card_fin,nsmul_eq_mul,←mul_sum,←neg_add,neg_mul_neg]
    --> ⊢ ∑ x, ∑ x_1, ↑(n x_1) * ∑ x_2, log (1 + rexp (10 * (nu0 + lam (4 * ↑x + ↑x_1) ↑x_2))) ≤ ∑ i, ∑ i_1, (2 * ↑↑i_1 + 1) * ∑ i_2, log (1 + rexp (10 * (nu0 + lam (4 * ↑i + ↑i_1) ↑i_2)))
    refine sum_le_sum fun a _=>sum_le_sum fun l _=>mul_le_mul_of_nonneg_right (by exact_mod_cast hn l) (sum_nonneg fun _ _=>log_nonneg (le_add_of_nonneg_right (exp_pos _).le))
  --> f : Space → ℝ;  h : Tst f
  --> ⊢ Ee (-nu0) (fun p => -nu0 + -lam (4 * ↑p.1 + ↑p.2.1.fst) ↑p.2.2) (fun p => bb (4 * ↑p.1 + ↑p.2.1.fst) (↑p.2.2) (Y p.2.1)) f ≤ … f
  have B:=sum_le_sum (s:=univ) fun (a:Fin 2) _=>ballb H a.2 Sigma.fst Y o hY h
  --> B : ∑ i, ∑ i_1, ∑ k, -lam (4 * ↑i + ↑i_1.fst) ↑k * ip (bb (4 * ↑i + ↑i_1.fst) (↑k) (Y i_1)) f ^ 2 ≤ ∑ i, ∫ (x : Space), eb (↑i) f x
  have L:=((HI.mk (ebi 0 h) rfl).add ⟨ebi 1 h,rfl⟩).le (((HI.mk ((h.g.div_const 2).fun_add (Wfi f h)) rfl).sub ((HI.mk h.g rfl).mul 0.0005)).add ((HI.mk (a:=ip f f) (imul h.s h.s) rfl).mul nu0)) fun x=>by linarith [ebs H h x]
  --> L : (∫ (x : Space), eb 0 f x) + ∫ (x : Space), eb 1 f x ≤ ((∫ (x : Space), gr f x / 2 + Wf x * f x ^ 2) - 5e-4 * ∫ (x : Space), gr f x) + nu0 * ip f f
  simp only [Ee,Df,qq,add_mul,sum_add_distrib,←mul_sum,Fintype.sum_prod_type,Fin.sum_univ_two,Fin.val_zero,Fin.val_one] at B ⊢
  --> B : ∑ x, ∑ x_1, -lam (4 * 0 + ↑x.fst) ↑x_1 * ip (bb (4 * 0 + ↑x.fst) (↑x_1) (Y x)) f ^ 2 + ∑ x, ∑ x_1, -lam (4 * 1 + ↑x.fst) ↑x_1 * ip (bb (4 * 1 + ↑x.fst) (↑x_1) (Y x)) f ^ 2 ≤ (∫ (x : Space), eb 0 f x) + ∫ (x : Space), eb 1 f x
  --> ⊢ (long)
  linarith only [B,L]
lemma flags (H:Facts) (B):∃ L,B≤L ∧ Flg (qq Wf) L (zz+1215000*exp (10*nu0)):=by
  obtain ⟨j,hj⟩:=exists_nat_ge ((B+nu0)*10/3)
  --> j : ℕ;  hj : (B + nu0) * 10 / 3 ≤ ↑j
  obtain ⟨ι,i,b,e,o,z,h⟩:=flag (base H) j
  --> ι : Type;  i : Fintype ι;  b : ι → Space → ℝ;  e : ι → ℝ;  o : ON b
  --> z : ∑ i, log (1 + rexp (-10 * e i)) ≤ zz + 1215000 * rexp (-10 * -nu0) * (1 - 0.4 ^ j)
  --> h : ∀ (f : Space → ℝ), Tst f → Ee (-nu0 + 0.3 * ↑j) e b f ≤ (fun f => (qq Wf f - 5e-4 * ∫ (x : Space), gr f x) + 5e-4 * (1 - (1 / 4) ^ j) * ∫ (x : Space), gr f x) f
  refine ⟨-nu0+0.3*j,by linarith,ι,i,b,e,o,z.trans ?_,fun f t=>(h f t).trans ?_⟩
  --> ⊢ zz + 1215000 * rexp (-10 * -nu0) * (1 - 0.4 ^ j) ≤ zz + 1215000 * rexp (10 * nu0)
  · rw [neg_mul_neg];/-> ⊢ zz + 1215000 * rexp (10 * nu0) * (1 - 0.4 ^ j) ≤ zz + 1215000 * rexp (10 * nu0) -/ linarith [show 0≤exp (10*nu0)*0.4^j by positivity]
  --> f : Space → ℝ;  t : Tst f
  --> ⊢ (fun f => (qq Wf f - 5e-4 * ∫ (x : Space), gr f x) + 5e-4 * (1 - (1 / 4) ^ j) * ∫ (x : Space), gr f x) f ≤ qq Wf f
  have:0≤(1/4:ℝ)^j*∫ x,gr f x:=mul_nonneg (by positivity) (integral_nonneg (gr0 f))
  dsimp only;/-> ⊢ (qq Wf f - 5e-4 * ∫ (x : Space), gr f x) + 5e-4 * (1 - (1 / 4) ^ j) * ∫ (x : Space), gr f x ≤ qq Wf f -/ linarith
def cst:ℝ:=408/4.228-DT+41*(mu0+nu0)
lemma enl (H:Facts) {u F} (h:(Sy u).IsState F):(∀ i,Integrable (Gi Wf F i)) ∧ (∑ i,∫ x,Gi Wf F i x)+cst*1≤(Sy u).energy F:=by
  obtain ⟨s,c,⟨_,r⟩,n⟩:=h
  --> s : ContDiff ℝ (↑⊤) F;  c : HasCompactSupport F;  n : ∫ (x : Fin 41 → Space), F x ^ 2 = 1
  --> left✝ : (molecule 41 u nuclei).Allowed F
  --> r : ∀ (x : Fin 41 → Space), F x ≠ 0 → ∀ (i : Fin 41), x i ∈ region
  have d:ContDiff ℝ 1 F:=s.of_le (by simp)
  have k:=d.continuous
  --> k : Continuous F
  have I i:Integrable (Gi Wf F i):=by
    refine ((integrable_finset_sum _ fun _ _=>dI d c _).div_const 2).fun_add ?_
    --> ⊢ Integrable (fun i_1 => Wf (i_1 i) * F i_1 ^ 2) volume
    simp only [Wf,sub_mul _ (vn _)];refine .sub' ?_ (vnI d c i)
    --> ⊢ Integrable (fun i_1 => (Ph 0 ‖i_1 i - Nu 0‖ + Ph 1 ‖i_1 i - Nu 1‖ - mu0 - nu0) * F i_1 ^ 2) volume
    simp only [sq];/-> ⊢ Integrable (fun i_1 => (Ph 0 ‖i_1 i - Nu 0‖ + Ph 1 ‖i_1 i - Nu 1‖ - mu0 - nu0) * (F i_1 * F i_1)) volume -/ exact Continuous.integrable_of_hasCompactSupport (by fun_prop) c.mul_left.mul_left
  have J:=(HI.sum univ fun i _=>HI.mk (I i) rfl).add ((HI.mk (k.memLp_of_hasCompactSupport c).integrable_sq n).mul cst)
  --> J : HI (fun x => ∑ i, Gi Wf F i x + cst * F x ^ 2) ((∑ i, ∫ (x : Cf 41), Gi Wf F i x) + cst * 1)
  refine ⟨I,?_⟩
  --> ⊢ (∑ i, ∫ (x : Cf 41), Gi Wf F i x) + cst * 1 ≤ (Sy u).energy F
  rw [←J.e,←(enI d c u).e];refine integral_mono_ae J.i (enI d c u).i ?_
  --> ⊢ (fun x => ∑ i, Gi Wf F i x + cst * F x ^ 2) ≤ᵐ[volume] fun x => kin F x + pot x * F x ^ 2
  have A:∀ᵐ x:Cf 41,∀ i j,i≠j → x i≠x j:=by
    simp only [ae_all_iff];intro i j ne
    --> i j : Fin 41;  ne : i ≠ j  ⊢ ∀ᵐ (a : Cf 41), a i ≠ a j
    refine measure_mono_null (fun x h=>?_) (Measure.addHaar_submodule volume (LinearMap.ker ((LinearMap.proj i:Cf 41 →ₗ[ℝ] Space)-(LinearMap.proj j:Cf 41 →ₗ[ℝ] Space):Cf 41 →ₗ[ℝ] Space)) fun h=>?_)
    --> x : Cf 41;  h : x ∈ {x | (fun a => a i ≠ a j) x}ᶜ  ⊢ x ∈ ↑(LinearMap.proj i - LinearMap.proj j).ker
    · simpa [sub_eq_zero] using h
    --> h : (LinearMap.proj i - LinearMap.proj j).ker = ⊤  ⊢ False
    have:=Submodule.eq_top_iff'.1 h (Pi.single i (ev 0))
    --> this : Pi.single i (ev 0) ∈ (LinearMap.proj i - LinearMap.proj j).ker
    simp [ne.symm,ev] at this
  filter_upwards [A] with x a
  --> x : Cf 41;  a : ∀ (i j : Fin 41), i ≠ j → x i ≠ x j
  --> ⊢ ∑ i, Gi Wf F i x + cst * F x ^ 2 ≤ kin F x + pot x * F x ^ 2
  have:(∑ i,Wf (x i)+cst)*F x^2≤pot x*F x^2:=by
    by_cases z:F x=0
    --> z : F x = 0
    · simp [z]
    --> z : ¬F x = 0
    refine mul_le_mul_of_nonneg_right ?_ (sq_nonneg _)
    --> ⊢ ∑ i, Wf (x i) + cst ≤ pot x
    simp only [Wf,cst,pot,sum_sub_distrib,sum_add_distrib,sum_const,card_univ,Fintype.card_fin,nsmul_eq_mul]
    --> ⊢ ∑ x_1, Ph 0 ‖x x_1 - Nu 0‖ + ∑ x_1, Ph 1 ‖x x_1 - Nu 1‖ - ↑41 * mu0 - ↑41 * nu0 - ∑ x_1, vn (x x_1) + (408 / 4.228 - DT + 41 * (mu0 + nu0)) ≤ ∑ i, ∑ j < i, 1 / ‖x i - x j‖ - ∑ x_1, vn (x x_1) + 408 / 4.228
    push_cast;/-> ⊢ … - 41 * mu0 - 41 * nu0 - ∑ x_1, vn (x x_1) + … ≤ … -/ linarith [onsager H x a fun i=>regn (r x z i)]
  simp only [Gi,kin,sum_add_distrib,←sum_div,←sum_mul];/-> ⊢ (∑ i, ∑ d, (fderiv ℝ F x) (Pi.single i (ev d)) ^ 2) / 2 + (∑ i, Wf (x i)) * F x ^ 2 + cst * F x ^ 2 ≤ (∑ i, ∑ i_1, (fderiv ℝ F x) (Pi.single i (ev i_1)) ^ 2) / 2 + pot x * F x ^ 2 -/ linarith
lemma both (H:Facts) {E} (h:EU<E) (e:E≤0):FL≤quantity ∧ quantity<E:=by
  let z:=zz+1215000*exp (10*nu0)
  let S u:Set ℝ:={Z|∃ (n:ℕ) (F:Fin n → Cf 41 → ℝ),(∀ a,(Sy u).IsState (F a)) ∧ (∀ a b,a≠b → ∫ x,F a x*F b x=0) ∧ Z=∑ a,exp (-(Sy u).energy (F a)/0.1)}
  have U u:∀ t∈S u,t≤exp (-10*cst)*(2*exp z^2):=by
    rintro _ ⟨n,F,s,o,rfl⟩
    --> n : ℕ;  F : Fin n → Cf 41 → ℝ;  s : ∀ (a : Fin n), (Sy u).IsState (F a)
    --> o : ∀ (a b : Fin n), a ≠ b → ∫ (x : Cf 41), F a x * F b x = 0
    --> ⊢ ∑ a, rexp (-(Sy u).energy (F a) / 0.1) ≤ rexp (-10 * cst) * (2 * rexp z ^ 2)
    have G:=gibbs Wfi (flags H) (u:=u) (F:=F) ⟨fun a=>(s a).1.continuous.memLp_of_hasCompactSupport (s a).2.1,fun a b=>by
      --> a b : Fin n  ⊢ ip (F a) (F b) = if a = b then 1 else 0
      split_ifs with e
      --> e : a = b  ⊢ ip (F a) (F b) = 1
      · simpa [e,ip,sq] using (s b).2.2.2
      --> e : ¬a = b  ⊢ ip (F a) (F b) = 0
      exact o a b e⟩ (fun a=>(s a).2.2.1.1) (fun a=>(s a).1.of_le (by simp)) (fun a=>(s a).2.2.1.2) fun a=>(enl H (s a)).1
    --> G : ∑ a, rexp (-10 * ∑ i, ∫ (x : Cf 41), Gi Wf (F a) i x) ≤ 2 * rexp (zz + 1215000 * rexp (10 * nu0)) ^ 2
    refine le_trans ?_ (mul_le_mul_of_nonneg_left G (exp_pos _).le)
    --> ⊢ … ≤ rexp (-10 * cst) * ∑ a, rexp (-10 * ∑ i, ∫ (x : Cf 41), Gi Wf (F a) i x)
    rw [mul_sum];refine sum_le_sum fun a _=>?_
    --> a : Fin n;  x✝ : a ∈ univ
    --> ⊢ rexp (-(Sy u).energy (F a) / 0.1) ≤ rexp (-10 * cst) * rexp (-10 * ∑ i, ∫ (x : Cf 41), Gi Wf (F a) i x)
    rw [←exp_add,exp_le_exp,div_le_iff₀ (by norm_num)];/-> ⊢ -(Sy u).energy (F a) ≤ (-10 * cst + -10 * ∑ i, ∫ (x : Cf 41), Gi Wf (F a) i x) * 0.1 -/ linarith [(enl H (s a)).2]
  have Z u:0∈S u:=⟨0,0,by simp⟩
  obtain ⟨F,s,l⟩:=trial H h e
  --> F : (Fin 41 → Space) → ℝ;  s : (Sy 21).IsState F;  l : (Sy 21).energy F < E
  have a:exp (-(Sy 21).energy F/0.1)≤∑ u∈range 42,sSup (S u):=(le_csSup ⟨_,U 21⟩ ⟨1,fun _=>F,fun _=>s,fun a b h=>(h (Subsingleton.elim a b)).elim,by simp⟩).trans (single_le_sum (f:=fun u=>sSup (S u)) (fun u _=>le_csSup ⟨_,U u⟩ (Z u)) (by simp))
  have b:∑ u∈range 42,sSup (S u)≤exp (log 84+ -10*cst+z+z):=(sum_le_sum fun u _=>csSup_le ⟨_,Z u⟩ (U u)).trans_eq (by simp only [exp_add,exp_log (show (0:ℝ)<84 by simp),sum_const,card_range];/-> ⊢ 42 • (rexp (-10 * cst) * (2 * rexp z ^ 2)) = 84 * rexp (-10 * cst) * rexp z * rexp z -/ ring)
  have p:=(exp_pos _).trans_le a
  --> p : 0 < ∑ u ∈ range 42, sSup (S u)
  rw [←le_log_iff_exp_le p,div_le_iff₀ (by norm_num)] at a
  --> a : -(Sy 21).energy F ≤ log (∑ u ∈ range 42, sSup (S u)) * 0.1
  rw [←log_le_iff_le_exp p] at b
  --> b : log (∑ u ∈ range 42, sSup (S u)) ≤ log 84 + -10 * cst + z + z
  rw [show quantity= -0.1*log (∑ u∈range 42,sSup (S u)) from rfl,show FL=cst-0.1*log 84-0.2*z from rfl]
  --> ⊢ cst - 0.1 * log 84 - 0.2 * z ≤ -0.1 * log (∑ u ∈ range 42, sSup (S u)) ∧ -0.1 * log (∑ u ∈ range 42, sSup (S u)) < E
  constructor <;> linarith
end
theorem main : Facts → Claim (-1593.568) ∧ ¬Claim (-1499.84) := by
  intro H
  --> H : Facts
  have t:=H.2.2.2.2.2.2.2.2.2
  --> t : -1593.568 ≤ Numerics.FL ∧ Numerics.EU < -1499.84 ∧ (∀ a < 2, ∀ j < 200000, 0 ≤ Numerics.VV (4 * a + 3) j) ∧ True
  have b:=both H t.2.1 (by norm_num)
  --> b : Numerics.FL ≤ quantity ∧ quantity < -1499.84
  exact ⟨by unfold Claim;linarith [t.1,b.1],by unfold Claim;/-> ⊢ ¬-1499.84 ≤ quantity -/ linarith [b.2]⟩
```
